# Gap above a domain wall in the XXZ ferromagnet: bounds proved in Lean

## Problem

I want a rigorous lower bound on the spectral gap of the ferromagnetic spin-3/2 XXZ chain with a domain wall. The Hamiltonian of an open chain is the sum, over each site i and its right neighbour j, of S² − Sᵢᶻ Sⱼᶻ − (Sᵢˣ Sⱼˣ + Sᵢʸ Sⱼʸ)/Δ + S √(1 − 1/Δ²) (Sᵢᶻ − Sⱼᶻ), with S = 3/2 and Δ = 2, in units of the exchange. The last terms add up to opposite fields on the two ends. With them, each value of the total Sᶻ has one ground state, of energy zero, with a wall between down spins on the left and up spins on the right. The gap is the lowest eigenvalue above zero, over all values of the total Sᶻ, in the limit of a long chain. A free magnon costs 1.5, but the wall has a bound excitation below that. The known value, from my own diagonalization of finite chains, extrapolated in their length, is 1.13506.

Please use Nachtergaele's martingale method, or one of its refinements, which bounds the gap of every long chain by the gaps of short segments and the angles between the ground spaces of overlapping ones. I want the tightest bound that this approach can give.

## Result

The exact value is between 1.13505815799718024051978369012320802780828695763099016880541230110045187 and 1.13505815799718024051978369012320802780828695763099016880541230110422769. The bounds differ by 3.3e-66 of the upper one. The known value quoted above is only approximate. The proof may go beyond the method asked for, which alone could give a much weaker bound.

## The claim in Lean 4

```lean
import Mathlib

open scoped Matrix

/-- Twice the size `S` of each spin. -/
abbrev twoS : ℕ := 3

/-- The ratio of the z components' exchange to that of the x and y components. -/
noncomputable def anisotropy : ℝ := 2

/-- Operators on spins of size `S` at the sites `Λ`. A basis state gives `S + Sᶻ` at each site. -/
abbrev Operator (Λ : Type) := Matrix (Λ → Fin (twoS + 1)) (Λ → Fin (twoS + 1)) ℂ

/-- The raising operator of one spin. -/
noncomputable def raising : Matrix (Fin (twoS + 1)) (Fin (twoS + 1)) ℂ :=
  .of fun j k => if j.val = k.val + 1 then (√((k.val + 1) * (twoS - k.val : ℝ)) : ℝ) else 0

/-- The x, y and z components of one spin. -/
noncomputable def spinMatrix : Fin 3 → Matrix (Fin (twoS + 1)) (Fin (twoS + 1)) ℂ :=
  ![(1 / 2 : ℂ) • (raising + raisingᴴ), (-Complex.I / 2) • (raising - raisingᴴ),
    Matrix.diagonal fun k => (k.val - twoS / 2 : ℂ)]

/-- Component `a` of the spin at site `x`. -/
noncomputable def spin {Λ : Type} [Fintype Λ] [DecidableEq Λ] (a : Fin 3) (x : Λ) : Operator Λ :=
  .of fun s t => if ∀ y, y ≠ x → s y = t y then spinMatrix a (s x) (t x) else 0

/-- The energy of the bond from site `x` to its right neighbour `y`. -/
noncomputable def bond {L : ℕ} (x y : Fin L) : Operator (Fin L) :=
  let S : ℝ := twoS / 2
  S ^ 2 • 1 - spin 2 x * spin 2 y - (1 / anisotropy) • (spin 0 x * spin 0 y + spin 1 x * spin 1 y) +
    (S * √(1 - 1 / anisotropy ^ 2)) • (spin 2 x - spin 2 y)

/-- The Hamiltonian of an open chain of `L` spins. -/
noncomputable def hamiltonian (L : ℕ) : Operator (Fin L) :=
  ∑ x, ∑ y, if y.val = x.val + 1 then bond x y else 0

/-- On every long enough chain, every eigenvalue but zero is at least `bound`. -/
def Claim (bound : ℝ) : Prop :=
  ∀ᶠ L : ℕ in Filter.atTop, ∀ (E : ℝ) ψ, ψ ≠ 0 → hamiltonian L *ᵥ ψ = E • ψ → E = 0 ∨ bound ≤ E
```

## Numerical facts

These assertions were checked in ball arithmetic. The proof assumes them, as the proposition `Facts` about exact real numbers, with their definitions in the namespace `Numerics`. A body of `...` stands for an array in the certificate.

```python
# Written by solver/run.sh.  solver/README.md gives the argument.
bits = 320

# A site's state is its number of holes, S - Sz.  h is the matrix of a bond.
K = 3
d = K + 1
Delta = real(2)
pp = (1 + sqrt(1 - 1 / Delta ** 2)) / 2

def up(a: Nat, b: Nat) -> Real:
    return sqrt((real(b) + 1) * (real(K) - b)) if a == b + 1 else 0

@table(d, d, d, d)
def h(s: Nat, t: Nat, a: Nat, b: Nat) -> Real:
    return (pp * (real(K) - s) * t + (1 - pp) * s * (real(K) - t) if s == a and t == b else 0) - (up(s, a) * up(b, t) + up(a, s) * up(t, b)) / (2 * Delta)

# ---- The martingale recursion.  Certificate c bounds the number of eigenvalues below beta(c) in each sector. ----
# A block has n sites (counted up to levels) and Q - 1 holes (counted modulo K from cap on).
def mpar(i: Nat) -> Nat: ...
def beta(c: Nat) -> Real: ...
def xid(c: Nat, n: Nat, u: Nat) -> Nat: ...
def tid(c: Nat, n: Nat, u: Nat) -> Nat: ...
def xdata(k: Nat, i: Nat) -> Real: ...
def tdata(k: Nat, i: Nat) -> Real: ...
def mcount(c: Nat, u: Nat) -> Nat: ...
def mkeep(c: Nat, u: Nat) -> Nat: ...
def mZ(c: Nat, u: Nat, s: Nat, i: Nat, j: Nat) -> Real: ...
top = mpar(0)
DM = mpar(1)
cap = mpar(2)
levels = mpar(3)

def cls(Q: Nat) -> Nat:
    return Q if Q < cap else cap + (Q - cap) % K

def mX(c: Nat, n: Nat, u: Nat, s: Nat, i: Nat, t: Nat, j: Nat) -> Real:
    a = max(s * DM + i, t * DM + j)
    return xdata(a * (a + 1) // 2 + min(s * DM + i, t * DM + j), xid(c, n, u))

def mT(c: Nat, n: Nat, u: Nat, s: Nat, i: Nat, j: Nat) -> Real:
    return tdata((s * DM + i) * DM + j, tid(c, n, u))

def mnorm(c: Nat, n: Nat, u: Nat, x: Nat, y: Nat) -> Real:
    return (real(1) if x // DM == y // DM and x % DM == y % DM else 0) - sum(mT(c, n, u, x // DM, x % DM, j) * mT(c, n, u, y // DM, y % DM, j) for j in range(DM))

def mstep(c: Nat, n: Nat, Q: Nat, s: Nat, t: Nat, i: Nat, a: Nat, b: Nat, j: Nat) -> Real:
    return (mX(c, n, cls(Q - s), t, i, b, j) if s == a else 0) + (h(s, t, a, b) if i == j else 0) - sum(
        mT(c, n, cls(Q - s), t, i, k) * sum(mX(c, min(n + 1, levels), cls(Q), s, k, a, l) * mT(c, n, cls(Q - a), b, j, l) for l in range(DM)) for k in range(DM))

def mflat(c: Nat, n: Nat, Q: Nat, x: Nat, y: Nat) -> Real:
    return mstep(c, n, Q, x // DM // d, x // DM % d, x % DM, y // DM // d, y // DM % d, y % DM)

# These rows vanish exactly, because a site far from the wall costs nothing.
def null1(c: Nat, n: Nat, u: Nat, x: Nat) -> Nat:
    return 1 if mT(c, n, u, x // DM, x % DM, x % DM) == 1 else 0

def null2(c: Nat, Q: Nat, x: Nat) -> Nat:
    return 1 if (Q == 1 and x == 0) or (cap + K <= Q and x // DM + 1 == d * d and x % DM < mkeep(c, cls(Q))) else 0

assert 0 < DM and all(mX(c, 0, cls(s + 1), s, 0, s, 0) <= -beta(c) for c in range(top + 1) for s in range(d))
assert all(all(null1(c, n, u, x) == 0 or all(mnorm(c, n, u, x, y) + mnorm(c, n, u, y, x) == 0 for y in range(d * DM)) for x in range(d * DM))
           and psd(d * DM, lambda x, y: mnorm(c, n, u, x, y) + (real(null1(c, n, u, x)) if x == y else 0))
           for u in range(cap + K) for c in range(top + 1) for n in range(levels + 1))
assert all(all(null2(c, Q, x) == 0 or all(mflat(c, n, Q, x, y) + mflat(c, n, Q, y, x) == 0 for y in range(d * d * DM)) for x in range(d * d * DM))
           and psd(d * d * DM, lambda x, y: mflat(c, n, Q, x, y) + (real(null2(c, Q, x)) if x == y else 0))
           for Q in range(cap + 2 * K) for c in range(top + 1) for n in range(levels + 1))
assert all(psd(d * DM, lambda x, y: mX(c, levels, u, x // DM, x % DM, y // DM, y % DM)
               + sum(mZ(c, u, x // DM, x % DM, j) * mZ(c, u, y // DM, y % DM, j) for j in range(mcount(c, u))))
           for u in range(cap + K) for c in range(top + 1))

# ---- The trial states, which are matrix products.  This part only decompresses them, and the proof ignores it. ----
def par(i: Nat) -> Nat: ...
def cutinfo(k: Nat, t: Nat) -> Nat: ...
def stateinfo(k: Nat, g: Nat) -> Nat: ...
def secinfo(k: Nat, t: Nat, c: Nat) -> Nat: ...
def blockinfo(k: Nat, b: Nat) -> Nat: ...
def coarse(k: Nat, i: Nat) -> Nat: ...
def freq(c: Nat, s: Nat) -> Nat: ...
def stream(i: Nat) -> Nat: ...
def raw(i: Nat) -> Nat: ...
def longdata(l: Nat, i: Nat) -> Nat: ...
NT = 152
NS = par(1)
NB = par(2)
NE = par(3)
NC = par(4)
NX = par(5)
NA = par(6)
# These are 0, 2^20 and 2^28.  As data, they keep Lean from trying to evaluate the searches.
ZERO = par(13)
J20 = par(14)
J28 = par(15)

@table(4096)
def two(e: Nat) -> Real:
    return real(2) ** (e - 2048) / real(2) ** (2048 - e)

@table(par(7))
def long(i: Nat) -> Real:
    return sum((real(longdata(l, i)) - 8388608) * two(2048 - 22 * l) for l in range(par(8)))

def dim(t: Nat) -> Nat:
    return cutinfo(0, t)

def depth(t: Nat) -> Nat:
    return cutinfo(1, t)

def chain(t: Nat) -> Nat:
    return cutinfo(2, t)

@table(NT + 1)
def state0(t: Nat) -> Nat:
    return 0 if t == 0 else state0(t - 1) + dim(t - 1)

def charge(t: Nat, a: Nat) -> Nat:
    return stateinfo(0, state0(t) + a)

# Block b holds the entries of cut blockinfo(0, b) with the charge blockinfo(1, b) and the site's state blockinfo(2, b).
@table(NB)
def brows(b: Nat) -> Nat:
    return secinfo(1, blockinfo(0, b) - 1, blockinfo(1, b) - blockinfo(2, b))

@table(NB)
def bcols(b: Nat) -> Nat:
    return secinfo(1, blockinfo(0, b), blockinfo(1, b))

@table(NB + 1)
def bbase(b: Nat) -> Nat:
    return 0 if b == 0 else bbase(b - 1) + brows(b - 1) * bcols(b - 1)

@table(NB + 1)
def brow0(b: Nat) -> Nat:
    return 0 if b == 0 else brow0(b - 1) + brows(b - 1)

def bseek(i: Nat, lo: Nat, jump: Nat) -> Nat:
    return lo if jump == 0 else bseek(i, lo + jump if lo + jump < NB and bbase(lo + jump) <= i else lo, jump // 2)

def bkey(i: Nat, lo: Nat, jump: Nat) -> Nat:
    b = lo + jump
    return lo if jump == 0 else bkey(i, b if b < NB and (blockinfo(0, b) * NC + blockinfo(1, b)) * d + blockinfo(2, b) <= i else lo, jump // 2)

@table(3 * NX, NA + 1)
def cumul(c: Nat, s: Nat) -> Nat:
    return 0 if s == 0 else cumul(c, s - 1) + freq(c, s - 1)

def sseek(c: Nat, i: Nat, lo: Nat, jump: Nat) -> Nat:
    return lo if jump == 0 else sseek(c, i, lo + jump if lo + jump < NA and cumul(c, lo + jump) <= i else lo, jump // 2)

# A symbol is about 4 log2 of an entry.  It is predicted from running means along its row, R, and its column, C.
def trust(R: Nat, j: Nat) -> Nat:
    return 768 if j == 0 else min(R, 768)

def predict(R: Nat, C: Nat, j: Nat) -> Nat:
    p = (768 * R + trust(R, j) * C - trust(R, j) * 4 * J20) // 768
    return (p + 128) // 256 + min(p - 2, 1) + min(p - 15, 1) + min(p - 64, 1)

def blend(old: Nat, new: Nat, part: Nat, whole: Nat) -> Nat:
    return (old * (whole - part) + new * part) // whole

def excess(scale: Nat) -> Nat:
    return (scale + 4 - NX) // 4 * 4

# One step of an asymmetric numeral system.  x is its state plus 2^40 times its place in the stream.
def advance(x: Nat, c: Nat) -> Nat:
    s = sseek(c, x % 65536, 0, J20 // 256)
    y = freq(c, s) * (x // 65536 % 16777216) + x % 65536 - cumul(c, s)
    return x // (J20 * J20) * (J20 * J20) + (y if y >= 16777216 else J20 * J20 + y * 65536 + stream(x // (J20 * J20)))

@table(NE)
def block(e: Nat) -> Nat:
    return bseek(e, 0, J20)

# Each entry has five numbers: R, C, the coder's state, the context and the symbol.
@table(5 * NE)
def coder(n: Nat) -> Nat:
    b = block(n // 5)
    m = brows(b)
    j = (n // 5 - bbase(b)) // m
    i = (n // 5 - bbase(b)) % m
    def back(k: Nat) -> Nat:
        return coder(n - k) if n - k < n else 0
    return (0 if j == 0 else blend(back(5 * m), 256 * back(5 * m - 4), 1, min(min(10, j), 1 + (bcols(b) + 1 - j) // 3))) if n % 5 == 0 else (
        4 * J20 if i == 0 else blend(back(5), 4 * J20 + 256 * back(2) - back(6), trust(back(6), j), 768 * min(24, i))) if n % 5 == 1 else (
        par(9) if n < 5 else advance(back(5), back(4))) if n % 5 == 2 else (
        predict(back(3), back(2), j) - excess(predict(back(3), back(2), j))
        + NX * (0 if j == 0 or back(5 * m - 1) > 0 else 1 if j == 1 or back(10 * m - 1) > 0 else 2)) if n % 5 == 3 else (
        sseek(back(1), back(2) % 65536, 0, J20 // 256) + excess(predict(back(4), back(3), j))) % NA

def symbol(e: Nat) -> Nat:
    return coder(5 * e + 4)

@table(NE + 1)
def rawat(e: Nat) -> Nat:
    return 0 if e == 0 else rawat(e - 1) + min(symbol(e - 1), 1) + (symbol(e - 1) // 4 - 1)

@table(NE + 1)
def before(e: Nat) -> Nat:
    return 0 if e == 0 else before(e - 1) + min(symbol(e - 1), 1)

def eseek(i: Nat, lo: Nat, jump: Nat) -> Nat:
    return lo if jump == 0 else eseek(i, lo + jump if lo + jump < NE and before(lo + jump) <= i else lo, jump // 2)

def rawbits(i: Nat, n: Nat) -> Nat:
    return (raw(i // 32) + raw(i // 32 + 1) * 4294967296) // 2 ** (i % 32) % 2 ** n

# The nonzero entries: idx is the state of the previous cut, and val the amplitude.
@table(before(NE))
def idx(i: Nat) -> Nat:
    e = eseek(i, 0, J28)
    b = block(e)
    return secinfo(0, blockinfo(0, b) - 1, blockinfo(1, b) - blockinfo(2, b)) + (e - bbase(b)) % brows(b)

@table(before(NE))
def val(i: Nat) -> Real:
    e = eseek(i, 0, J28)
    b = block(e)
    r = brow0(b) + (e - bbase(b)) % brows(b)
    fine = stateinfo(1, state0(blockinfo(0, b)) + secinfo(0, blockinfo(0, b), blockinfo(1, b)) + (e - bbase(b)) // brows(b))
    n = symbol(e) // 4 - 1
    size = (symbol(e) - 4 * n) * two(2048 + n) + sum(rawbits(rawat(e) + 1 + 32 * l, min(32, n - 32 * l)) * two(2048 + 32 * l) for l in range((n + 31) // 32))
    return (size if rawbits(rawat(e), 1) == 0 else -size) * two(2048 + min(coarse(0, r), fine - coarse(1, r)) - fine)

def tseek(i: Nat, lo: Nat, jump: Nat) -> Nat:
    return lo if jump == 0 else tseek(i, lo + jump if lo + jump < NT and state0(lo + jump) <= i else lo, jump // 2)

@table(NS, d, 2)
def dense(g: Nat, s: Nat, end: Nat) -> Nat:
    t = tseek(g, 0, J20)
    c = stateinfo(0, g)
    b = bkey((t * NC + c) * d + s, 0, J20)
    return bbase(b) + (g - state0(t) - secinfo(0, t, c) + end) * brows(b) if b < NB and blockinfo(0, b) == t and blockinfo(1, b) == c and blockinfo(2, b) == s else 0

def first(t: Nat, s: Nat, a: Nat) -> Nat:
    return before(dense(state0(t) + a, s, 0))

def count(t: Nat, s: Nat, a: Nat) -> Nat:
    return before(dense(state0(t) + a, s, 1)) - first(t, s, a)

def upto(t: Nat, s: Nat, a: Nat, b: Nat) -> Nat:
    return before(min(dense(state0(t) + a, s, 0) + (b + 1 - secinfo(0, t - 1, charge(t, a) - s)), dense(state0(t) + a, s, 1))) - first(t, s, a)

# ---- Moments of the energy.  Each half chain starts with a tail that holds at most one magnon, and grows by a site at each cut t. ----
def tlen(c: Nat) -> Nat: ...
def tailinfo(k: Nat, c: Nat) -> Real: ...
def bump(c: Nat, v: Nat) -> Real: ...

@table(3, d, d, d, d)
def hp(j: Nat, s: Nat, t: Nat, a: Nat, b: Nat) -> Real:
    return ((real(1) if s == a else 0) if t == b else 0) if j == 0 else h(K - s, t, K - a, b) if j == 1 else sum(
        h(K - x, y, K - s, t) * h(K - x, y, K - a, b) for x in range(d) for y in range(d))

@table(par(10), 2 * par(11) + 4)
def decay(c: Nat, x: Nat) -> Real:
    return long(c) ** x

def shape(c: Nat, x: Nat) -> Real:
    return tailinfo(0, c) * decay(c, x) if long(c) < 1 else decay(c, x) * sin(pi * x / tlen(c))

# Variant 0 is the full tail, variant 1 has a dent, and variant v > 1 is reflected by the chain's end at site v.
def change(c: Nat, v: Nat, x: Nat) -> Real:
    return (tailinfo(1, c) if x == 2 else 0) if v == 1 else tailinfo(2, c) * decay(c, 2 * v - x) + (bump(c, v) * decay(c, 2 * v) if x == 2 else 0)

def amp(c: Nat, v: Nat, x: Nat) -> Real:
    return (shape(c, x) if x < tlen(c) else 0) + (0 if v == 0 or x < 2 else change(c, v, x))

jleft = (1 - pp) * K
jright = pp * K
jhop = K / (2 * Delta)

def jac(c: Nat, v: Nat, m: Nat, x: Nat) -> Real:
    return (jleft * amp(c, v, x) - jhop * amp(c, v, x + 1) if x + 1 < m else 0) + (0 if x == 0 else jright * amp(c, v, x) - jhop * amp(c, v, x - 1))

def tsum(c: Nat, v: Nat, n: Nat, k: Nat) -> Real:
    return sum((jac(c, v, n + 1, x + 1) if k == 2 else amp(c, v, x + 1)) * (amp(c, v, x + 1) if k == 0 else jac(c, v, n + 1, x + 1)) for x in range(n))

@table(par(10), 2, 3)
def full(c: Nat, v: Nat, k: Nat) -> Real:
    return tsum(c, v, tlen(c), k)

def edge(a: Real, b: Real, i: Nat, s: Nat) -> Real:
    return (a if s == 0 else 0) if i == 0 else (b if s == 1 else 0)

def tail(c: Nat, i: Nat, j: Nat, k: Nat, s: Nat, t: Nat) -> Real:
    a = amp(c, 0, 0)
    b = jac(c, 0, tlen(c) + 1, 0)
    return (edge(0, b, i, s) if k == 2 else edge(1, a, i, s)) * (edge(1, a, j, t) if k == 0 else edge(0, b, j, t)) + (
        0 if i == 0 or j == 0 else full(c, 0, k)) * ((real(1) if s == 0 else 0) if t == 0 else 0)

# Cut t takes the phases 3 t (add a site), 3 t + 1 (multiply by the tensor) and 3 t + 2 (multiply by its transpose).
# All their results share one space of addresses, in rows (phase, a, k, s, z) whose entries are labelled by b.
def near(k: Nat, s: Nat, t: Nat) -> Nat:
    return 1 if s <= t + k and t <= s + k else 0

def cuta(P: Nat) -> Nat:
    return (P - 1) // 3

def cutb(P: Nat) -> Nat:
    return (P - 2) // 3

@table(3 * NT + 1)
def row0(P: Nat) -> Nat:
    return 0 if P == 0 else row0(P - 1) + (0 if depth((P - 1) // 3) == 0 and (P - 1) % 3 < 2 else 3 * d * d * dim(cuta(P - 1)))

NR = row0(3 * NT)

def pseek(i: Nat, lo: Nat, jump: Nat) -> Nat:
    return lo if jump == 0 else pseek(i, lo + jump if lo + jump < 3 * NT and row0(lo + jump) <= i else lo, jump // 2)

@table(NR)
def rinfo(r: Nat) -> Nat:
    P = pseek(r, 0, J20)
    x = r - row0(P)
    return (((P * 65536 + x // (3 * d * d)) * 4 + x // (d * d) % 3) * 16 + x // d % d) * 16 + x % d

def rP(r: Nat) -> Nat:
    return rinfo(r) // 67108864

def ra(r: Nat) -> Nat:
    return rinfo(r) // 1024 % 65536

def rk(r: Nat) -> Nat:
    return rinfo(r) // 256 % 4

def rs(r: Nat) -> Nat:
    return rinfo(r) // 16 % 16

def rz(r: Nat) -> Nat:
    return rinfo(r) % 16

def sector(r: Nat, j: Nat) -> Nat:
    P = rP(r)
    plus = charge(cuta(P), ra(r)) + (rs(r) if P % 3 == 0 else rz(r))
    minus = rz(r) if P % 3 == 0 else rs(r)
    return secinfo(j, cutb(P), plus - minus) if minus <= plus and plus - minus < NC else 0

def rlow(r: Nat) -> Nat:
    return max(sector(r, 0), ra(r)) if rP(r) % 3 == 2 and rk(r) != 1 else sector(r, 0)

def rlen(r: Nat) -> Nat:
    return near(rk(r), rs(r), rz(r)) * (sector(r, 1) if rk(r) < 2 or rs(r) < rz(r) else ra(r) + 1 - sector(r, 0) if rs(r) == rz(r) else 0) if rP(r) % 3 == 0 else (
        1 - rz(r)) * sector(r, 1) if rP(r) % 3 == 1 else near(
        2 - rk(r), rs(r), rz(r)) * (sector(r, 0) + sector(r, 1) - rlow(r))

@table(NR + 1)
def rstart(r: Nat) -> Nat:
    return 65536 if r == 0 else rstart(r - 1) + rlen(r - 1)

@table(NR)
def ptr(r: Nat) -> Nat:
    return rstart(r) - rlow(r)

def start(P: Nat) -> Nat:
    return rstart(row0(P + ZERO))

def rseek(i: Nat, lo: Nat, jump: Nat) -> Nat:
    return lo if jump == 0 else rseek(i, lo + jump if lo + jump < NR and rstart(lo + jump) <= i else lo, jump // 2)

@table(rstart(NR) // 32 + 1)
def hint(i: Nat) -> Nat:
    return rseek(32 * i, 0, J28)

def find(i: Nat) -> Nat:
    r = hint(i // 32)
    return r if i < rstart(r + 1) else rseek(i, r, J20)

def row(P: Nat, a: Nat, k: Nat, s: Nat, z: Nat) -> Nat:
    return ptr(row0(P) + ((a * 3 + k) * d + s) * d + z)

def stored(P: Nat, a: Nat, k: Nat, s: Nat, z: Nat, b: Nat) -> Nat:
    i = row(P, a, k, s, z) + b
    r = find(i)
    return 1 if start(P) <= i and i < start(P + 1) and rP(r) == P and ra(r) == a and rk(r) == k and rs(r) == s and rz(r) == z and i - ptr(r) == b else 0

# Adding and subtracting a large number drops needless digits, which makes the later products faster.
def big(r: Nat, b: Nat) -> Real:
    x = stateinfo(2, state0(cuta(rP(r))) + ra(r))
    return 0 if x == 0 else two(x + stateinfo(2, state0(cutb(rP(r))) + b) + 5 * rk(r))

def chop(r: Nat, b: Nat, x: Real) -> Real:
    y = big(r, b)
    return x + y - y

def terms(t: Nat, a: Nat, k: Nat, s: Nat, z: Nat, b: Nat) -> Nat:
    return 0 if near(k, s, z) == 0 else count(t, z, a) if k < 2 or s < z else upto(t, z, a, b) if s == z else 0

def place(t: Nat, k: Nat, s: Nat, z: Nat, a: Nat, b: Nat) -> Nat:
    return row(3 * t + 2, a, k, s, z) + b if k == 1 or a <= b else row(3 * t + 2, b, k, z, s) + a

def live(k: Nat, s: Nat, qa: Nat, qb: Nat) -> Nat:
    return 1 if qa <= s + qb and s + qb - qa < d and qa <= qb + (2 - k) and qb <= qa + (2 - k) else 0

assert all(start(P) <= start(P + 1) for P in range(3 * NT))
assert all(dim(t) == 2 and charge(t, 0) == 0 and charge(t, 1) == 1 if depth(t) == 0 else 0 < t and depth(t) == depth(t - 1) + 1 and chain(t) == chain(t - 1) for t in range(NT))
assert all(depth(t) == 0 or all(idx(first(t, s, a) + j) < dim(t - 1) and charge(t - 1, idx(first(t, s, a) + j)) + s == charge(t, a)
                                for a in range(dim(t)) for s in range(d) for j in range(count(t, s, a))) for t in range(NT))

def stored0(t: Nat, a: Nat, b: Nat, qa: Nat, qb: Nat) -> Nat:
    return sum(0 if qa + s != qb + z or near(k, s, z) == 0 or not (k < 2 or s < z or (s == z and b <= a)) or stored(3 * t, a, k, s, z, b) == 1 else 1
               for k in range(3) for s in range(d) for z in range(d))

def stored1(t: Nat, a: Nat, b: Nat, qa: Nat, qb: Nat) -> Nat:
    return sum(0 if qb + s != qa or stored(3 * t + 1, a, k, s, 0, b) == 1 else 1 for k in range(3) for s in range(d))

def stored2(t: Nat, a: Nat, b: Nat, qa: Nat, qb: Nat) -> Nat:
    return sum(0 if qa + z != qb + s or near(2 - k, s, z) == 0 or not (k == 1 or a <= b) or stored(3 * t + 2, a, k, s, z, b) == 1 else 1
               for k in range(3) for s in range(d) for z in range(d))

assert all(depth(t) == 0 or all(stored0(t, a, b, charge(t - 1, a), charge(t - 1, b)) == 0 for a in range(dim(t - 1)) for b in range(dim(t - 1))) for t in range(NT))
assert all(depth(t) == 0 or all(stored1(t, a, b, charge(t, a), charge(t - 1, b)) == 0 for a in range(dim(t)) for b in range(dim(t - 1))) for t in range(NT))
assert all(stored2(t, a, b, charge(t, a), charge(t, b)) == 0 for t in range(NT) for a in range(dim(t)) for b in range(dim(t)))

def sorted(e: Nat, n: Nat, m: Nat, b: Nat) -> Nat:
    return 1 if m <= n and (m == 0 or idx(e + (m - 1)) <= b) and (m == n or b < idx(e + m)) else 0

assert all(depth(t) == 0 or all(all(idx(first(t, s, a) + j) <= idx(first(t, s, a) + (j + 1)) for j in range(count(t, s, a) - 1)) and all(
    sorted(first(t, s, a), count(t, s, a), upto(t, s, a, b), b) == 1 for b in range(dim(t - 1))) for a in range(dim(t)) for s in range(d)) for t in range(NT))

def mem0(i: Nat) -> Real:
    return 0

o1 = start(0)

@table(start(117) - o1)
def T1(i: Nat) -> Real:
    r = find(o1 + i)
    t = rP(r) // 3
    b = o1 + i - ptr(r)
    def get(j: Nat) -> Real:
        return mem0(j) if j < o1 else T1(j - o1) if j - o1 < i else 0
    def piece(l: Nat, j: Nat, x: Nat, y: Nat, u: Nat, v: Nat) -> Real:
        qa = charge(t - 1, u)
        qb = charge(t - 1, v)
        return sum(get(place(t - 1, l, z, z + qb - qa, u, v)) * hp(j, K - x, z, K - y, z + qb - qa) if live(l, z, qa, qb) == 1 else 0 for z in range(d))
    def run(e: Nat, n: Nat, at: Nat) -> Real:
        return sum(val(e + j) * get(at + idx(e + j)) for j in range(n))
    return chop(r, b, ((0.5 if rk(r) == 2 and rs(r) == rz(r) and ra(r) == b else real(1)) * (
        (piece(rk(r), 0, rs(r), rz(r), ra(r), b) if rs(r) == rz(r) else 0) + (0 if rk(r) == 0 else piece(0, rk(r), rs(r), rz(r), ra(r), b)) + (
        piece(1, 1, rs(r), rz(r), ra(r), b) + piece(1, 1, rz(r), rs(r), b, ra(r)) if rk(r) == 2 else 0))) if rP(r) % 3 == 0 else (
        sum(run(first(t, z, ra(r)), terms(t, ra(r), rk(r), rs(r), z, b), row(3 * t, b, rk(r), rs(r), z)) for z in range(d))) if rP(r) % 3 == 1 else (
        tail(chain(t), ra(r), b, rk(r), rs(r), rz(r)) if depth(t) == 0 else run(first(t, rs(r), ra(r)), count(t, rs(r), ra(r)), row(3 * t + 1, b, rk(r), rz(r), 0)) + (
        run(first(t, rz(r), b), count(t, rz(r), b), row(3 * t + 1, ra(r), rk(r), rs(r), 0)) if rk(r) == 2 else 0)))

def mem1(i: Nat) -> Real:
    return mem0(i) if i < o1 else T1(i - o1)

o2 = start(117)

@table(start(118) - o2)
def T2(i: Nat) -> Real:
    r = find(o2 + i)
    t = rP(r) // 3
    b = o2 + i - ptr(r)
    def piece(l: Nat, j: Nat, x: Nat, y: Nat, u: Nat, v: Nat) -> Real:
        qa = charge(t - 1, u)
        qb = charge(t - 1, v)
        return sum(T1(place(t - 1, l, z, z + qb - qa, u, v) - o1) * hp(j, K - x, z, K - y, z + qb - qa) if live(l, z, qa, qb) == 1 else 0 for z in range(d))
    return chop(r, b, (0.5 if rk(r) == 2 and rs(r) == rz(r) and ra(r) == b else real(1)) * (
        (piece(rk(r), 0, rs(r), rz(r), ra(r), b) if rs(r) == rz(r) else 0) + (0 if rk(r) == 0 else piece(0, rk(r), rs(r), rz(r), ra(r), b)) + (
        piece(1, 1, rs(r), rz(r), ra(r), b) + piece(1, 1, rz(r), rs(r), b, ra(r)) if rk(r) == 2 else 0)))

def mem2(i: Nat) -> Real:
    return mem1(i) if i < o2 else T2(i - o2)

o3 = start(118)

@table(start(119) - o3)
def T3(i: Nat) -> Real:
    r = find(o3 + i)
    t = rP(r) // 3
    b = o3 + i - ptr(r)
    def run(e: Nat, n: Nat, at: Nat) -> Real:
        return sum(val(e + j) * T2(at + idx(e + j) - o2) for j in range(n))
    return chop(r, b, sum(run(first(t, z, ra(r)), terms(t, ra(r), rk(r), rs(r), z, b), row(3 * t, b, rk(r), rs(r), z)) for z in range(d)))

# Left out here: 1431 repetitive lines, which define mem3, T4, mem4, T5, mem5, T6, mem6, T7, mem7, T8, mem8, T9 and more.

def mem(i: Nat) -> Real:
    return mem93(i)

def trace(t: Nat, a: Nat, b: Nat, k: Nat) -> Real:
    return sum(mem(place(t, k, s, s, a, b)) for s in range(d)) if charge(t, a) == charge(t, b) else 0

# Join j puts the mirror image of the half chain that ends at cut jl(j) next to the one that ends at cut jr(j).
def jl(j: Nat) -> Nat: ...
def jr(j: Nat) -> Nat: ...
def jweights(j: Nat) -> Nat: ...
NJ = par(12)

def weight(j: Nat, a: Nat) -> Real:
    return long(jweights(j) + a)

def con(j: Nat, power: Nat, k: Nat, l: Nat, a: Nat, b: Nat) -> Real:
    qa = charge(jl(j), a)
    qb = charge(jl(j), b)
    qc = charge(jr(j), a)
    qd = charge(jr(j), b)
    return 0 if near(power, qa, qb) == 0 else sum(mem(place(jl(j), k, s, s + qb - qa, a, b)) * sum(
        mem(place(jr(j), l, t, t + qd - qc, a, b)) * hp(power, s, t, s + qb - qa, t + qd - qc) if live(l, t, qc, qd) == 1 else 0 for t in range(d))
        if live(k, s, qa, qb) == 1 else 0 for s in range(d))

def both(j: Nat, k: Nat, l: Nat, a: Nat, b: Nat) -> Real:
    return trace(jl(j), a, b, k) * trace(jr(j), a, b, l)

def pair(j: Nat, k: Nat, a: Nat, b: Nat) -> Real:
    return both(j, 0, 0, a, b) if k == 0 else both(j, 1, 0, a, b) + both(j, 0, 1, a, b) + con(j, 1, 0, 0, a, b) if k == 1 else (
        both(j, 2, 0, a, b) + both(j, 0, 2, a, b) + 2 * both(j, 1, 1, a, b) + con(j, 2, 0, 0, a, b) + 2 * (con(j, 1, 1, 0, a, b) + con(j, 1, 0, 1, a, b)))

@table(NJ, 3)
def moment(j: Nat, k: Nat) -> Real:
    return sum(weight(j, a) * sum(weight(j, b) * pair(j, k, a, b) for b in range(dim(jr(j)))) for a in range(dim(jr(j))))

# The overlap with the ground state, whose norm is at least 1.
qq = sqrt(1 - pp) / sqrt(pp)

@table(NT, par(16))
def ground(t: Nat, a: Nat) -> Real:
    return 0 if dim(t) <= a else (1 if a == 0 else sqrt(choose(K, 1)) * sum(qq ** x * amp(chain(t), 0, x) for x in range(tlen(chain(t))))) if depth(t) == 0 else (
        0 if t == 0 else sum(sqrt(choose(K, s)) * qq ** (charge(t, a) - s) * sum(
            val(first(t, s, a) + j) * ground(t - 1, idx(first(t, s, a) + j)) for j in range(count(t, s, a))) for s in range(d)))

def overlap(j: Nat) -> Real:
    return sum(weight(j, a) * qq ** charge(jr(j), a) * (ground(jl(j), a) * ground(jr(j), a)) for a in range(dim(jr(j))))

# If one of these forms is negative, there is an eigenvalue between lo and hi.
def form(lo: Real, hi: Real, m0: Real, m1: Real, m2: Real) -> Real:
    return m2 - (lo + hi) * m1 + lo * hi * m0

def jform(j: Nat, lo: Real, hi: Real) -> Real:
    return form(lo, hi, moment(j, 0), moment(j, 1), moment(j, 2))

def cform(t: Nat, a: Nat, lo: Real, hi: Real) -> Real:
    return form(lo, hi, trace(t, a, a, 0), trace(t, a, a, 1), trace(t, a, a, 2))

# ---- Each sector either has only its ground state below the bound, or two eigenvalues below beta(top) and a trial state. ----
lower = real(1.13505815799718024051978369012320802780828695763099016880541230110045187)
upper = real(1.13505815799718024051978369012320802780828695763099016880541230110422769)
def fpar(i: Nat) -> Nat: ...
def endcut(Q: Nat) -> Nat: ...
def endstate(Q: Nat) -> Nat: ...
def join(r: Nat) -> Nat: ...
def shortest(r: Nat) -> Nat: ...
def theta(r: Nat, n: Nat) -> Real: ...
Qmax = fpar(0)

def mix(r: Nat, n: Nat) -> Real:
    return theta(r, n) * decay(chain(jr(join(r))), 2 * n)

def tailok(c: Nat, n: Nat, th: Real) -> Nat:
    m0 = tsum(c, n, n, 0)
    m1 = tsum(c, n, n, 1)
    A = (m0 - full(c, 0, 0)) + th * (full(c, 1, 0) - full(c, 0, 0))
    B = 2 * (m1 - full(c, 0, 1)) - (lower + beta(top)) * (m0 - full(c, 0, 0)) + th * (2 * (full(c, 1, 1) - full(c, 0, 1)) - (lower + lower) * (full(c, 1, 0) - full(c, 0, 0)))
    C = form(lower, beta(top), m0, m1, tsum(c, n, n, 2)) - form(lower, beta(top), full(c, 0, 0), full(c, 0, 1), full(c, 0, 2)) + th * (
        form(lower, lower, full(c, 1, 0), full(c, 1, 1), full(c, 1, 2)) - form(lower, lower, full(c, 0, 0), full(c, 0, 1), full(c, 0, 2)))
    return 1 if 0 <= th and A < 0 and B * B <= 4 * A * C else 0

assert 0 < lower and lower <= beta(0) and lower <= beta(top) and 0 < upper and cap <= Qmax
assert all(jl(j) < NT and jr(j) < NT and dim(jl(j)) == dim(jr(j)) and all(
    charge(jl(j), a) + charge(jr(j), 0) == charge(jr(j), a) + charge(jl(j), 0) for a in range(dim(jr(j)))) for j in range(NJ))
assert all(mcount(0, cls(Q + 1)) <= 1 or (mcount(top, cls(Q + 1)) <= 2 and endcut(Q) < NT and endstate(Q) < dim(endcut(Q))
           and charge(endcut(Q), endstate(Q)) == Q and cform(endcut(Q), endstate(Q), lower, beta(top)) < 0) for Q in range(Qmax))
assert all(mcount(0, cls(Qmax + r + 1)) <= 1 or (mcount(top, cls(Qmax + r + 1)) <= 2 and join(r) < NJ and 0 < shortest(r)
           and K * (shortest(r) + depth(jr(join(r))) + 1) + charge(jl(join(r)), 0) == Qmax + r + charge(jr(join(r)), 0)
           and jform(join(r), lower, beta(top)) < 0
           and all(n < shortest(r) or (tailok(chain(jr(join(r))), n, mix(r, n)) == 1 and jform(join(r), lower, beta(top)) + mix(r, n) * jform(join(r), lower, lower) < 0)
                   for n in range(tlen(chain(jr(join(r))))))) for r in range(K))
assert fpar(1) < NJ and (jform(fpar(1), 0, upper) < 0 or (
    charge(jl(fpar(1)), 0) == charge(jr(fpar(1)), 0) and moment(fpar(1), 1) < upper * (moment(fpar(1), 0) - overlap(fpar(1)) ** 2))
    ) if fpar(2) == 0 else fpar(1) < NT and fpar(2) < dim(fpar(1)) and cform(fpar(1), fpar(2), 0, upper) < 0
```

The certificate's arrays, by value or by size: xdata: 36 × 609; xid: 2 × 16 × 29; tdata: 16 × 309; tid: 2 × 16 × 29; mpar = [1, 2, 26, 15]; beta = [1.1351797580718994, 1.496424674987793]; mcount: 2 × 29; mkeep: 2 × 29; mZ: 2 × 29 × 4 × 2 × 4; par = [152, 19489, 1500, 16920198, 194, 36, 502, 4624, 8, 376373244, 2, 73, 1, 0, 1048576, 268435456, 4622]; cutinfo: 3 × 152; stateinfo: 3 × 19489; secinfo: 2 × 152 × 194; blockinfo: 3 × 1500; coarse: 2 × 56381; freq: 108 × 502; stream: 3324128; raw: 3279246; longdata: 8 × 4624; tlen = [73, 47]; tailinfo = [[1.0, 1.0], [-0.0009765625, 0.0], [-0.13801589908501347, -0.13801589908501347]]; bump: 2 × 73; jl = [54]; jr = [54]; jweights = [2, 4624]; theta: 3 × 73; join = [0, 0, 0]; shortest = [0, 0, 9]; endcut: 190; endstate: 190; fpar = [190, 0, 0].

## Proof

Comments that start with `-->` or `/->` are Lean's own output: what is new in the first goal and its hypotheses before the next tactic, apart from very long entries. In them, … is a subterm that hasn't changed since that goal or hypothesis was last shown.

```lean
/-! ## The chain on lists

A configuration is the list of the numbers of holes, `S - Sᶻ`, from left to right. -/
namespace XXZ
open Finset
noncomputable section

@[irreducible] def K : ℕ := twoS
lemma K_eq : K = twoS := by unfold K; rfl
lemma K_pos : 0 < K := by rw [K_eq]; /-> ⊢ 0 < twoS -/ norm_num
lemma aniso_gt : 1 < anisotropy := by unfold anisotropy; norm_num

abbrev R : Finset ℕ := range (K + 1)
abbrev Vec := List ℕ → ℝ

def pp : ℝ := (1 + √(1 - 1 / anisotropy ^ 2)) / 2
def up (a b : ℕ) : ℝ := if a = b + 1 then √((b + 1) * (K - b : ℝ)) else 0
/-- The matrix of one bond. -/
def h (s t a b : ℕ) : ℝ :=
  (if s = a ∧ t = b then pp * (K - s) * t + (1 - pp) * s * (K - t) else 0)
    - (up s a * up b t + up a s * up t b) / (2 * anisotropy)

lemma h_symm (s t a b : ℕ) : h s t a b = h a b s t := by
  unfold h
  --> ⊢ (if s = a ∧ t = b then pp * (↑K - ↑s) * ↑t + (1 - pp) * ↑s * (↑K - ↑t) else 0) - (up s a * up b t + up a s * up t b) / (2 * anisotropy) = (if a = s ∧ b = t then pp * (↑K - ↑a) * ↑b + (1 - pp) * ↑a * (↑K - ↑b) else 0) - (up a s * up t b + up s a * up b t) / (2 * anisotropy)
  by_cases e : s = a ∧ t = b
  --> e : s = a ∧ t = b
  · rw [e.1, e.2]
  --> e : ¬(s = a ∧ t = b)
  · rw [if_neg e, if_neg (by omega)]; /-> ⊢ 0 - (up s a * up b t + up a s * up t b) / (2 * anisotropy) = 0 - (up a s * up t b + up s a * up b t) / (2 * anisotropy) -/ ring

lemma up_mir {a b : ℕ} (ha : a ≤ K) (hb : b ≤ K) : up (K - a) (K - b) = up b a := by
  unfold up
  --> ⊢ (if K - a = K - b + 1 then √((↑(K - b) + 1) * (↑K - ↑(K - b))) else 0) = if b = a + 1 then √((↑a + 1) * (↑K - ↑a)) else 0
  by_cases e : b = a + 1
  --> e : b = a + 1
  · rw [if_pos (by omega), if_pos e, Nat.cast_sub hb, e]; push_cast; congr 1; /-> ⊢ (↑K - (↑a + 1) + 1) * (↑K - (↑K - (↑a + 1))) = (↑a + 1) * (↑K - ↑a) -/ ring
  --> e : ¬b = a + 1
  · rw [if_neg (by omega), if_neg e]

lemma h_mir {s t a b : ℕ} (hs : s ≤ K) (ht : t ≤ K) (ha : a ≤ K) (hb : b ≤ K) :
    h (K - t) (K - s) (K - b) (K - a) = h s t a b := by
  unfold h
  --> ⊢ (if K - t = K - b ∧ K - s = K - a then pp * (↑K - ↑(K - t)) * ↑(K - s) + (1 - pp) * ↑(K - t) * (↑K - ↑(K - s)) else 0) - (up (K - t) (K - b) * up (K - a) (K - s) + up (K - b) (K - t) * up (K - s) (K - a)) / (2 * anisotropy) = (if s = a ∧ t = b then pp * (↑K - ↑s) * ↑t + (1 - pp) * ↑s * (↑K - ↑t) else 0) - (up s a * up b t + up a s * up t b) / (2 * anisotropy)
  rw [up_mir ht hb, up_mir ha hs, up_mir hb ht, up_mir hs ha, Nat.cast_sub hs, Nat.cast_sub ht]
  --> ⊢ (if K - t = K - b ∧ K - s = K - a then pp * (↑K - (↑K - ↑t)) * (↑K - ↑s) + (1 - pp) * (↑K - ↑t) * (↑K - (↑K - ↑s)) else 0) - (up b t * up s a + up t b * up a s) / (2 * anisotropy) = …
  by_cases e : s = a ∧ t = b
  --> e : s = a ∧ t = b
  · rw [if_pos e, if_pos (by omega)]; /-> ⊢ pp * (↑K - (↑K - ↑t)) * (↑K - ↑s) + (1 - pp) * (↑K - ↑t) * (↑K - (↑K - ↑s)) - (up b t * up s a + up t b * up a s) / (2 * anisotropy) = pp * (↑K - ↑s) * ↑t + (1 - pp) * ↑s * (↑K - ↑t) - (up s a * up b t + up a s * up t b) / (2 * anisotropy) -/ ring
  --> e : ¬(s = a ∧ t = b)
  · rw [if_neg e, if_neg (by omega)]; /-> ⊢ 0 - (up b t * up s a + up t b * up a s) / (2 * anisotropy) = 0 - (up s a * up b t + up a s * up t b) / (2 * anisotropy) -/ ring

lemma h_zero {s t a b : ℕ} (e : ¬(s + t = a + b ∧ s ≤ a + 1 ∧ a ≤ s + 1)) : h s t a b = 0 := by
  unfold h up
  --> ⊢ (if s = a ∧ t = b then pp * (↑K - ↑s) * ↑t + (1 - pp) * ↑s * (↑K - ↑t) else 0) - (((if s = a + 1 then √((↑a + 1) * (↑K - ↑a)) else 0) * if b = t + 1 then √((↑t + 1) * (↑K - ↑t)) else 0) + (if a = s + 1 then √((↑s + 1) * (↑K - ↑s)) else 0) * if t = b + 1 then √((↑b + 1) * (↑K - ↑b)) else 0) / (2 * anisotropy) = 0
  split_ifs <;> first | omega | simp

def words : ℕ → Finset (List ℕ)
  | 0 => {[]}
  | n + 1 => (R ×ˢ words n).image fun p => p.1 :: p.2

lemma mem_words_succ {n : ℕ} {x : List ℕ} :
    x ∈ words (n + 1) ↔ ∃ s w, (s < K + 1 ∧ w ∈ words n) ∧ s :: w = x := by
  simp only [words, mem_image, mem_product, mem_range, Prod.exists]

lemma mem_words_zero {x : List ℕ} : x ∈ words 0 ↔ x = [] := by simp [words]

lemma cons_mem {n s : ℕ} {w : List ℕ} : s :: w ∈ words (n + 1) ↔ s < K + 1 ∧ w ∈ words n := by
  rw [mem_words_succ]; /-> ⊢ (∃ s_1 w_1, (s_1 < K + 1 ∧ w_1 ∈ words n) ∧ s_1 :: w_1 = s :: w) ↔ s < K + 1 ∧ w ∈ words n -/ aesop

lemma mem_words {n : ℕ} {w : List ℕ} : w ∈ words n ↔ w.length = n ∧ ∀ s ∈ w, s < K + 1 := by
  induction n generalizing w with
  --> ⊢ w ∈ words 0 ↔ w.length = 0 ∧ ∀ s ∈ w, s < K + 1
  | zero => rw [mem_words_zero]; /-> ⊢ w = [] ↔ w.length = 0 ∧ ∀ s ∈ w, s < K + 1 -/ aesop
  | succ n ih =>
    --> ih : ∀ {w : List ℕ}, w ∈ words n ↔ w.length = n ∧ ∀ s ∈ w, s < K + 1
    --> ⊢ w ∈ words (n + 1) ↔ w.length = n + 1 ∧ ∀ s ∈ w, s < K + 1
    cases w with
    --> ⊢ [] ∈ words (n + 1) ↔ [].length = n + 1 ∧ ∀ s ∈ [], s < K + 1
    | nil => simp [mem_words_succ]
    --> s : ℕ  ⊢ s :: w ∈ words (n + 1) ↔ (s :: w).length = n + 1 ∧ ∀ s_1 ∈ s :: w, s_1 < K + 1
    | cons s w => rw [cons_mem, ih]; /-> ⊢ (s < K + 1 ∧ w.length = n ∧ ∀ s ∈ w, s < K + 1) ↔ (s :: w).length = n + 1 ∧ ∀ s_1 ∈ s :: w, s_1 < K + 1 -/ aesop

lemma sum_words (n : ℕ) (f : Vec) : ∑ w ∈ words (n + 1), f w = ∑ s ∈ R, ∑ w ∈ words n, f (s :: w) := by
  rw [words, sum_image, sum_product]
  --> ⊢ Set.InjOn (fun p => p.1 :: p.2) ↑(R ×ˢ words n)
  rintro ⟨a, b⟩ _ ⟨c, d⟩ _ e
  --> a : ℕ;  b : List ℕ;  a✝¹ : (a, b) ∈ ↑(R ×ˢ words n);  c : ℕ;  d : List ℕ
  --> a✝ : (c, d) ∈ ↑(R ×ˢ words n);  e : (fun p => p.1 :: p.2) (a, b) = (fun p => p.1 :: p.2) (c, d)
  --> ⊢ (a, b) = (c, d)
  simpa using e

def hb (f : Vec) : Vec
  | s :: t :: w => ∑ a ∈ R, ∑ b ∈ R, h s t a b * f (a :: b :: w)
  | _ => 0

def Ham : Vec → Vec
  | _, [] => 0
  | f, s :: w => hb f (s :: w) + Ham (fun v => f (s :: v)) w

lemma Ham_lin (c : ℝ) (f g : Vec) (w : List ℕ) : Ham (fun v => c * f v + g v) w = c * Ham f w + Ham g w := by
  induction w generalizing f g with
  --> ⊢ Ham (fun v => c * f v + g v) [] = c * Ham f [] + Ham g []
  | nil => simp [Ham]
  | cons s w ih =>
    --> s : ℕ;  ih : ∀ (f g : Vec), Ham (fun v => c * f v + g v) w = c * Ham f w + Ham g w
    --> ⊢ Ham (fun v => c * f v + g v) (s :: w) = c * Ham f (s :: w) + Ham g (s :: w)
    have : hb (fun v => c * f v + g v) (s :: w) = c * hb f (s :: w) + hb g (s :: w) := by
      cases w with
      --> ih : ∀ (f g : Vec), Ham (fun v => c * f v + g v) [] = c * Ham f [] + Ham g []
      --> ⊢ hb (fun v => c * f v + g v) [s] = c * hb f [s] + hb g [s]
      | nil => simp [hb]
      | cons t w =>
        --> t : ℕ
        --> ih : ∀ (f g : Vec), Ham (fun v => c * f v + g v) (t :: w) = c * Ham f (t :: w) + Ham g (t :: w)
        --> ⊢ hb (fun v => c * f v + g v) (s :: t :: w) = c * hb f (s :: t :: w) + hb g (s :: t :: w)
        simp only [hb, mul_sum, ← sum_add_distrib]
        --> ⊢ ∑ x ∈ R, ∑ x_1 ∈ R, h s t x x_1 * (c * f (x :: x_1 :: w) + g (x :: x_1 :: w)) = ∑ x ∈ R, ∑ x_1 ∈ R, (c * (h s t x x_1 * f (x :: x_1 :: w)) + h s t x x_1 * g (x :: x_1 :: w))
        exact sum_congr rfl fun _ _ => sum_congr rfl fun _ _ => by ring
    simp only [Ham, ih, this]; /-> ⊢ c * hb f (s :: w) + hb g (s :: w) + (c * Ham (fun v => f (s :: v)) w + Ham (fun v => g (s :: v)) w) = c * (hb f (s :: w) + Ham (fun v => f (s :: v)) w) + (hb g (s :: w) + Ham (fun v => g (s :: v)) w) -/ ring

lemma Ham_zero (w : List ℕ) : Ham (fun _ => 0) w = 0 := by
  simpa using Ham_lin (-1) (fun _ => 0) (fun _ => 0) w
lemma Ham_add (f g : Vec) (w : List ℕ) : Ham (fun v => f v + g v) w = Ham f w + Ham g w := by
  simpa using Ham_lin 1 f g w
lemma Ham_mul (c : ℝ) (f : Vec) (w : List ℕ) : Ham (fun v => c * f v) w = c * Ham f w := by
  simpa [Ham_zero] using Ham_lin c f (fun _ => 0) w
lemma Ham_sum {ι : Type} (S : Finset ι) (f : ι → Vec) (w : List ℕ) :
    Ham (fun v => ∑ i ∈ S, f i v) w = ∑ i ∈ S, Ham (f i) w := by
  classical
  induction S using Finset.induction_on with
  --> ⊢ Ham (fun v => ∑ i ∈ ∅, f i v) w = ∑ i ∈ ∅, Ham (f i) w
  | empty => simp [Ham_zero]
  --> a : ι;  ha : a ∉ S;  ih : Ham (fun v => ∑ i ∈ S, f i v) w = ∑ i ∈ S, Ham (f i) w
  --> ⊢ Ham (fun v => ∑ i ∈ insert a S, f i v) w = ∑ i ∈ insert a S, Ham (f i) w
  | insert a S ha ih => simp only [sum_insert ha, Ham_add, ih]

lemma Ham_congr {n : ℕ} {f g : Vec} {w : List ℕ} (hw : w ∈ words n)
    (e : ∀ v ∈ words n, v.sum = w.sum → f v = g v) : Ham f w = Ham g w := by
  induction n generalizing f g w with
  --> hw : w ∈ words 0;  e : ∀ v ∈ words 0, v.sum = w.sum → f v = g v
  | zero => rw [mem_words_zero.1 hw]; /-> ⊢ Ham f [] = Ham g [] -/ rfl
  | succ n ih =>
    --> ih : ∀ {f g : Vec} {w : List ℕ}, w ∈ words n → (∀ v ∈ words n, v.sum = w.sum → f v = g v) → Ham f w = Ham g w
    --> hw : w ∈ words (n + 1);  e : ∀ v ∈ words (n + 1), v.sum = w.sum → f v = g v
    obtain ⟨s, w, ⟨hs, hw'⟩, rfl⟩ := mem_words_succ.1 hw
    --> s : ℕ;  hs : s < K + 1;  hw' : w ∈ words n;  hw : s :: w ∈ words (n + 1)
    --> e : ∀ v ∈ words (n + 1), v.sum = (s :: w).sum → f v = g v  ⊢ Ham f (s :: w) = Ham g (s :: w)
    simp only [Ham]
    --> ⊢ hb f (s :: w) + Ham (fun v => f (s :: v)) w = hb g (s :: w) + Ham (fun v => g (s :: v)) w
    congr 1
    --> ⊢ hb f (s :: w) = hb g (s :: w)
    · cases n with
      --> ih : ∀ {f g : Vec} {w : List ℕ}, w ∈ words 0 → (∀ v ∈ words 0, v.sum = w.sum → f v = g v) → Ham f w = Ham g w
      --> hw' : w ∈ words 0;  hw : s :: w ∈ words (0 + 1)
      --> e : ∀ v ∈ words (0 + 1), v.sum = (s :: w).sum → f v = g v
      | zero => rw [mem_words_zero.1 hw']; /-> ⊢ hb f [s] = hb g [s] -/ rfl
      | succ n =>
        --> ih : ∀ {f g : Vec} {w : List ℕ}, w ∈ words (n + 1) → (∀ v ∈ words (n + 1), v.sum = w.sum → f v = g v) → Ham f w = Ham g w
        --> hw' : w ∈ words (n + 1);  hw : s :: w ∈ words (n + 1 + 1)
        --> e : ∀ v ∈ words (n + 1 + 1), v.sum = (s :: w).sum → f v = g v
        obtain ⟨t, w, ⟨ht, hw''⟩, rfl⟩ := mem_words_succ.1 hw'
        --> t : ℕ;  ht : t < K + 1;  hw'' : w ∈ words n;  hw' : t :: w ∈ words (n + 1)
        --> hw : s :: t :: w ∈ words (n + 1 + 1)
        --> e : ∀ v ∈ words (n + 1 + 1), v.sum = (s :: t :: w).sum → f v = g v
        --> ⊢ hb f (s :: t :: w) = hb g (s :: t :: w)
        refine sum_congr rfl fun a ha => sum_congr rfl fun b hb => ?_
        --> a : ℕ;  ha : a ∈ R;  b : ℕ;  hb : b ∈ R  ⊢ h s t a b * f (a :: b :: w) = h s t a b * g (a :: b :: w)
        by_cases c : s + t = a + b
        --> c : s + t = a + b
        · rw [e _ (cons_mem.2 ⟨mem_range.1 ha, cons_mem.2 ⟨mem_range.1 hb, hw''⟩⟩) (by simp; /-> ⊢ a + (b + w.sum) = s + (t + w.sum) -/ omega)]
        --> c : ¬s + t = a + b
        · rw [h_zero (by omega)]; /-> ⊢ 0 * f (a :: b :: w) = 0 * g (a :: b :: w) -/ simp
    --> ⊢ Ham (fun v => f (s :: v)) w = Ham (fun v => g (s :: v)) w
    · exact ih hw' fun v hv c => e _ (cons_mem.2 ⟨hs, hv⟩) (by simp [c])

def ip (n : ℕ) (f g : Vec) : ℝ := ∑ w ∈ words n, f w * g w

lemma ip_comm (n : ℕ) (f g : Vec) : ip n f g = ip n g f := by simp only [ip, mul_comm]
lemma ip_succ (n : ℕ) (f g : Vec) :
    ip (n + 1) f g = ∑ s ∈ R, ip n (fun w => f (s :: w)) (fun w => g (s :: w)) := sum_words _ _
lemma ip_sum {ι : Type} (n : ℕ) (S : Finset ι) (c : ι → ℝ) (f : ι → Vec) (g : Vec) :
    ip n (fun w => ∑ i ∈ S, c i * f i w) g = ∑ i ∈ S, c i * ip n (f i) g := by
  simp only [ip, sum_mul, mul_sum, mul_assoc]; /-> ⊢ ∑ x ∈ words n, ∑ x_1 ∈ S, c x_1 * (f x_1 x * g x) = ∑ i ∈ S, ∑ i_1 ∈ words n, c i * (f i i_1 * g i_1) -/ exact sum_comm

lemma ip_Ham (n : ℕ) (f g : Vec) : ip (n + 1) f (Ham g) =
    ip (n + 1) f (hb g) + ∑ s ∈ R, ip n (fun w => f (s :: w)) (Ham fun w => g (s :: w)) := by
  simp only [ip, sum_words, Ham, mul_add, sum_add_distrib]

/-! ### A bond is a sum of squares -/

def bA (a s : ℕ) : ℝ := if s = a + 1 then √(a + 1 : ℝ) else 0
def bB (a s : ℕ) : ℝ := if s = a then √(K - a : ℝ) else 0
def grad (f : ℕ → ℕ → ℝ) (a b : ℕ) : ℝ :=
  √pp * (√(K - a : ℝ) * √(b + 1 : ℝ)) * f a (b + 1) - √(1 - pp) * (√(a + 1 : ℝ) * √(K - b : ℝ)) * f (a + 1) b
def vv (a b s t : ℕ) : ℝ := √pp * (bB a s * bA b t) - √(1 - pp) * (bA a s * bB b t)

lemma pp_facts : 0 < pp ∧ 0 ≤ 1 - pp ∧ √pp * √(1 - pp) = 1 / (2 * anisotropy) := by
  have a := aniso_gt
  --> a : 1 < anisotropy
  have a0 : 0 < anisotropy := by linarith
  have b : 0 ≤ 1 - 1 / anisotropy ^ 2 := by
    rw [sub_nonneg, div_le_one (by positivity)]; /-> ⊢ 1 ≤ anisotropy ^ 2 -/ nlinarith
  have c : √(1 - 1 / anisotropy ^ 2) ≤ 1 := Real.sqrt_le_one.2 (by
    --> ⊢ 1 - 1 / anisotropy ^ 2 ≤ 1
    have : 0 ≤ 1 / anisotropy ^ 2 := by positivity
    linarith)
  have p : 0 < pp := by unfold pp; /-> ⊢ 0 < (1 + √(1 - 1 / anisotropy ^ 2)) / 2 -/ positivity
  refine ⟨p, by unfold pp; linarith, ?_⟩
  --> ⊢ √pp * √(1 - pp) = 1 / (2 * anisotropy)
  rw [← Real.sqrt_mul p.le, ← Real.sqrt_sq (show 0 ≤ 1 / (2 * anisotropy) by positivity)]
  --> ⊢ √(pp * (1 - pp)) = √((1 / (2 * anisotropy)) ^ 2)
  congr 1
  --> ⊢ pp * (1 - pp) = (1 / (2 * anisotropy)) ^ 2
  unfold pp
  --> ⊢ (1 + √(1 - 1 / anisotropy ^ 2)) / 2 * (1 - (1 + √(1 - 1 / anisotropy ^ 2)) / 2) = (1 / (2 * anisotropy)) ^ 2
  linear_combination (-1 / 4) * Real.sq_sqrt b

lemma sum_AA {s : ℕ} (hs : s ≤ K) (t : ℕ) : ∑ a ∈ range K, bA a s * bA a t = if s = t then (s : ℝ) else 0 := by
  cases s with
  --> hs : 0 ≤ K  ⊢ ∑ a ∈ range K, bA a 0 * bA a t = if 0 = t then ↑0 else 0
  | zero => simp [bA]
  | succ s =>
    --> hs : s + 1 ≤ K  ⊢ ∑ a ∈ range K, bA a (s + 1) * bA a t = if s + 1 = t then ↑(s + 1) else 0
    rw [sum_eq_single_of_mem s (mem_range.2 hs) (fun b _ e => by simp [bA, e.symm])]
    --> ⊢ bA s (s + 1) * bA s t = if s + 1 = t then ↑(s + 1) else 0
    by_cases e : s + 1 = t
    --> e : s + 1 = t
    · subst e; simp [bA]; /-> ⊢ √(↑s + 1) * √(↑s + 1) = ↑s + 1 -/ exact Real.mul_self_sqrt (by positivity)
    --> e : ¬s + 1 = t
    · simp [bA, e, Ne.symm e]

lemma sum_B {s : ℕ} (hs : s ≤ K) (f : ℕ → ℝ) : ∑ a ∈ range K, bB a s * f a = √(K - s : ℝ) * f s := by
  rcases hs.lt_or_eq with e | e <;> simp [bB, e]

lemma sum_BB {s : ℕ} (hs : s ≤ K) (t : ℕ) : ∑ a ∈ range K, bB a s * bB a t = if s = t then (K - s : ℝ) else 0 := by
  rw [sum_B hs]
  --> ⊢ √(↑K - ↑s) * bB s t = if s = t then ↑K - ↑s else 0
  by_cases e : s = t
  --> e : s = t
  · subst e; simp [bB]; /-> ⊢ √(↑K - ↑s) * √(↑K - ↑s) = ↑K - ↑s -/ exact Real.mul_self_sqrt (by simpa using hs)
  --> e : ¬s = t
  · simp [bB, e, Ne.symm e]

lemma sum_BA {s : ℕ} (hs : s ≤ K) (t : ℕ) : ∑ a ∈ range K, bB a s * bA a t = up t s := by
  rw [sum_B hs, bA, up, Real.sqrt_mul (by positivity)]; /-> ⊢ (√(↑K - ↑s) * if t = s + 1 then √(↑s + 1) else 0) = if t = s + 1 then √(↑s + 1) * √(↑K - ↑s) else 0 -/ split_ifs <;> ring

lemma h_sos {s t x y : ℕ} (hs : s ≤ K) (ht : t ≤ K) (hx : x ≤ K) (hy : y ≤ K) :
    h s t x y = ∑ a ∈ range K, ∑ b ∈ range K, vv a b s t * vv a b x y := by
  obtain ⟨p1, p2, p3⟩ := pp_facts
  --> p1 : 0 < pp;  p2 : 0 ≤ 1 - pp;  p3 : √pp * √(1 - pp) = 1 / (2 * anisotropy)
  have : ∀ a b, vv a b s t * vv a b x y = (√pp * √pp) * ((bB a s * bB a x) * (bA b t * bA b y))
      + (√(1 - pp) * √(1 - pp)) * ((bA a s * bA a x) * (bB b t * bB b y))
      - (√pp * √(1 - pp)) * ((bB a s * bA a x) * (bB b y * bA b t))
      - (√pp * √(1 - pp)) * ((bB a x * bA a s) * (bB b t * bA b y)) := fun a b => by unfold vv; /-> a b : ℕ  ⊢ (√pp * (bB a s * bA b t) - √(1 - pp) * (bA a s * bB b t)) * (√pp * (bB a x * bA b y) - √(1 - pp) * (bA a x * bB b y)) = √pp * √pp * (bB a s * bB a x * (bA b t * bA b y)) + √(1 - pp) * √(1 - pp) * (bA a s * bA a x * (bB b t * bB b y)) - √pp * √(1 - pp) * (bB a s * bA a x * (bB b y * bA b t)) - √pp * √(1 - pp) * (bB a x * bA a s * (bB b t * bA b y)) -/ ring
  simp only [this, sum_add_distrib, sum_sub_distrib, ← mul_sum, ← sum_mul]
  --> ⊢ h s t x y = √pp * √pp * ((∑ i ∈ range K, bB i s * bB i x) * ∑ i ∈ range K, bA i t * bA i y) + √(1 - pp) * √(1 - pp) * ((∑ i ∈ range K, bA i s * bA i x) * ∑ i ∈ range K, bB i t * bB i y) - √pp * √(1 - pp) * ((∑ i ∈ range K, bB i s * bA i x) * ∑ i ∈ range K, bB i y * bA i t) - √pp * √(1 - pp) * ((∑ i ∈ range K, bB i x * bA i s) * ∑ i ∈ range K, bB i t * bA i y)
  rw [sum_AA hs, sum_AA ht, sum_BB hs, sum_BB ht, sum_BA hs, sum_BA ht, sum_BA hx, sum_BA hy, p3,
    Real.mul_self_sqrt p1.le, Real.mul_self_sqrt p2, h]
  --> ⊢ (if s = x ∧ t = y then pp * (↑K - ↑s) * ↑t + (1 - pp) * ↑s * (↑K - ↑t) else 0) - (up s x * up y t + up x s * up t y) / (2 * anisotropy) = pp * ((if s = x then ↑K - ↑s else 0) * if t = y then ↑t else 0) + (1 - pp) * ((if s = x then ↑s else 0) * if t = y then ↑K - ↑t else 0) - 1 / (2 * anisotropy) * (up x s * up t y) - 1 / (2 * anisotropy) * (up s x * up y t)
  by_cases e : s = x <;> by_cases e' : t = y <;> simp only [e, e', if_true, if_false, and_true, and_false] <;> ring

lemma sum_vv {a b : ℕ} (ha : a < K) (hb : b < K) (f : ℕ → ℕ → ℝ) :
    ∑ s ∈ R, ∑ t ∈ R, vv a b s t * f s t = grad f a b := by
  simp [vv, bA, bB, sub_mul, sum_sub_distrib, grad, ha, hb, ha.le, hb.le]

lemma sum_comm4 {α β γ δ : Type} (A : Finset α) (B : Finset β) (C : Finset γ) (D : Finset δ) (f : α → β → γ → δ → ℝ) :
    ∑ a ∈ A, ∑ b ∈ B, ∑ c ∈ C, ∑ d ∈ D, f a b c d = ∑ c ∈ C, ∑ d ∈ D, ∑ a ∈ A, ∑ b ∈ B, f a b c d := by
  have := sum_comm (s := A ×ˢ B) (t := C ×ˢ D) (f := fun p q => f p.1 p.2 q.1 q.2)
  simpa only [sum_product] using this

lemma sum_comm3 {α β γ : Type} (A : Finset α) (B : Finset β) (C : Finset γ) (f : α → β → γ → ℝ) :
    ∑ a ∈ A, ∑ b ∈ B, ∑ c ∈ C, f a b c = ∑ c ∈ C, ∑ a ∈ A, ∑ b ∈ B, f a b c := by
  have := sum_comm (s := A ×ˢ B) (t := C) (f := fun p q => f p.1 p.2 q)
  simpa only [sum_product] using this

lemma le_K {s : ℕ} (hs : s ∈ R) : s ≤ K := Nat.le_of_lt_succ (mem_range.1 hs)

lemma h_apply {s t : ℕ} (hs : s ≤ K) (ht : t ≤ K) (g : ℕ → ℕ → ℝ) :
    ∑ x ∈ R, ∑ y ∈ R, h s t x y * g x y = ∑ a ∈ range K, ∑ b ∈ range K, vv a b s t * grad g a b := by
  rw [sum_congr rfl fun x hx => sum_congr rfl fun y hy => by rw [h_sos hs ht (le_K hx) (le_K hy)]]
  --> ⊢ ∑ x ∈ R, ∑ y ∈ R, (∑ a ∈ range K, ∑ b ∈ range K, vv a b s t * vv a b x y) * g x y = …
  simp only [sum_mul]
  --> ⊢ ∑ x ∈ R, ∑ x_1 ∈ R, ∑ x_2 ∈ range K, ∑ i ∈ range K, vv x_2 i s t * vv x_2 i x x_1 * g x x_1 = …
  rw [sum_comm4]
  --> ⊢ ∑ c ∈ range K, ∑ d ∈ range K, ∑ a ∈ R, ∑ b ∈ R, vv c d s t * vv c d a b * g a b = …
  refine sum_congr rfl fun a ha => sum_congr rfl fun b hb => ?_
  --> a : ℕ;  ha : a ∈ range K;  b : ℕ;  hb : b ∈ range K
  --> ⊢ ∑ a_1 ∈ R, ∑ b_1 ∈ R, vv a b s t * vv a b a_1 b_1 * g a_1 b_1 = vv a b s t * grad g a b
  rw [← sum_vv (mem_range.1 ha) (mem_range.1 hb)]
  --> ⊢ … = vv a b s t * ∑ s ∈ R, ∑ t ∈ R, vv a b s t * g s t
  simp only [mul_sum, mul_assoc]

lemma h_form (f g : ℕ → ℕ → ℝ) : ∑ s ∈ R, ∑ t ∈ R, f s t * ∑ x ∈ R, ∑ y ∈ R, h s t x y * g x y =
    ∑ a ∈ range K, ∑ b ∈ range K, grad f a b * grad g a b := by
  rw [sum_congr rfl fun x hx => sum_congr rfl fun y hy => by rw [h_apply (le_K hx) (le_K hy)]]
  --> ⊢ ∑ x ∈ R, ∑ y ∈ R, f x y * ∑ a ∈ range K, ∑ b ∈ range K, vv a b x y * grad g a b = …
  simp only [mul_sum]
  --> ⊢ ∑ x ∈ R, ∑ x_1 ∈ R, ∑ x_2 ∈ range K, ∑ i ∈ range K, f x x_1 * (vv x_2 i x x_1 * grad g x_2 i) = …
  rw [sum_comm4]
  --> ⊢ ∑ c ∈ range K, ∑ d ∈ range K, ∑ a ∈ R, ∑ b ∈ R, f a b * (vv c d a b * grad g c d) = …
  refine sum_congr rfl fun a ha => sum_congr rfl fun b hb => ?_
  --> a : ℕ;  ha : a ∈ range K;  b : ℕ;  hb : b ∈ range K
  --> ⊢ ∑ a_1 ∈ R, ∑ b_1 ∈ R, f a_1 b_1 * (vv a b a_1 b_1 * grad g a b) = grad f a b * grad g a b
  rw [← sum_vv (mem_range.1 ha) (mem_range.1 hb) f]
  --> ⊢ … = (∑ s ∈ R, ∑ t ∈ R, vv a b s t * f s t) * grad g a b
  simp only [sum_mul]
  --> ⊢ … = ∑ x ∈ R, ∑ i ∈ R, vv a b x i * f x i * grad g a b
  exact sum_congr rfl fun _ _ => sum_congr rfl fun _ _ => by ring

def Grad (f : Vec) (a b : ℕ) : Vec := fun w => grad (fun s t => f (s :: t :: w)) a b

lemma ip_hb (n : ℕ) (f g : Vec) :
    ip (n + 2) f (hb g) = ∑ a ∈ range K, ∑ b ∈ range K, ip n (Grad f a b) (Grad g a b) := by
  simp only [ip, sum_words, hb]
  --> ⊢ ∑ x ∈ R, ∑ x_1 ∈ R, ∑ x_2 ∈ words n, f (x :: x_1 :: x_2) * ∑ a ∈ R, ∑ b ∈ R, h x x_1 a b * g (a :: b :: x_2) = ∑ a ∈ range K, ∑ b ∈ range K, ∑ w ∈ words n, Grad f a b w * Grad g a b w
  rw [sum_comm3, sum_comm3 (range K)]
  --> ⊢ ∑ c ∈ words n, ∑ a ∈ R, ∑ b ∈ R, f (a :: b :: c) * ∑ a_1 ∈ R, ∑ b_1 ∈ R, h a b a_1 b_1 * g (a_1 :: b_1 :: c) = ∑ c ∈ words n, ∑ a ∈ range K, ∑ b ∈ range K, Grad f a b c * Grad g a b c
  exact sum_congr rfl fun w _ => h_form (fun s t => f (s :: t :: w)) (fun s t => g (s :: t :: w))

lemma Ham_symm (n : ℕ) (f g : Vec) : ip n f (Ham g) = ip n g (Ham f) := by
  induction n generalizing f g with
  --> ⊢ ip 0 f (Ham g) = ip 0 g (Ham f)
  | zero => simp [ip, words, Ham]
  | succ n ih =>
    --> ih : ∀ (f g : Vec), ip n f (Ham g) = ip n g (Ham f)  ⊢ ip (n + 1) f (Ham g) = ip (n + 1) g (Ham f)
    rw [ip_Ham, ip_Ham]
    --> ⊢ ip (n + 1) f (hb g) + ∑ s ∈ R, ip n (fun w => f (s :: w)) (Ham fun w => g (s :: w)) = ip (n + 1) g (hb f) + ∑ s ∈ R, ip n (fun w => g (s :: w)) (Ham fun w => f (s :: w))
    congr 1
    --> ⊢ ip (n + 1) f (hb g) = ip (n + 1) g (hb f)
    · cases n with
      --> ih : ∀ (f g : Vec), ip 0 f (Ham g) = ip 0 g (Ham f)  ⊢ ip (0 + 1) f (hb g) = ip (0 + 1) g (hb f)
      | zero => simp only [ip, sum_words]; /-> ⊢ ∑ s ∈ R, ∑ w ∈ words 0, f (s :: w) * hb g (s :: w) = ∑ s ∈ R, ∑ w ∈ words 0, g (s :: w) * hb f (s :: w) -/ simp [words, hb]
      --> ih : ∀ (f g : Vec), ip (n + 1) f (Ham g) = ip (n + 1) g (Ham f)
      --> ⊢ ip (n + 1 + 1) f (hb g) = ip (n + 1 + 1) g (hb f)
      | succ n => rw [ip_hb, ip_hb]; /-> ⊢ ∑ a ∈ range K, ∑ b ∈ range K, ip n (Grad f a b) (Grad g a b) = ∑ a ∈ range K, ∑ b ∈ range K, ip n (Grad g a b) (Grad f a b) -/ simp only [ip_comm]
    --> ⊢ ∑ s ∈ R, ip n (fun w => f (s :: w)) (Ham fun w => g (s :: w)) = ∑ s ∈ R, ip n (fun w => g (s :: w)) (Ham fun w => f (s :: w))
    · exact sum_congr rfl fun _ _ => ih _ _

/-! ### Eigenvalues in a sector -/

def Sec (n Q : ℕ) (f : Vec) : Prop := ∀ w ∈ words n, w.sum ≠ Q → f w = 0
def Eig (n Q : ℕ) (E : ℝ) : Prop :=
  ∃ f, Sec n Q f ∧ (∃ w ∈ words n, f w ≠ 0) ∧ ∀ w ∈ words n, Ham f w = E * f w

lemma Sec.ham {n Q : ℕ} {f : Vec} (hf : Sec n Q f) : Sec n Q (Ham f) := fun w hw e => by
  --> ⊢ Ham f w = 0
  rw [Ham_congr hw (g := fun _ => 0) fun v hv c => hf v hv (c ▸ e), Ham_zero]

lemma eig_of {n : ℕ} {E : ℝ} {f : Vec} {w : List ℕ} (hw : w ∈ words n) (h0 : f w ≠ 0)
    (e : ∀ w ∈ words n, Ham f w = E * f w) : Eig n w.sum E := by
  refine ⟨fun v => (if v.sum = w.sum then 1 else 0) * f v, fun v _ c => by simp [c], ⟨w, hw, by simpa⟩, fun v hv => ?_⟩
  --> v : List ℕ;  hv : v ∈ words n
  --> ⊢ Ham (fun v => (if v.sum = w.sum then 1 else 0) * f v) v = E * (fun v => (if v.sum = w.sum then 1 else 0) * f v) v
  rw [Ham_congr hv (g := fun x => (if v.sum = w.sum then 1 else 0) * f x) fun x _ c => by simp only [c], Ham_mul, e v hv]
  --> ⊢ (if v.sum = w.sum then 1 else 0) * (E * f v) = E * (fun v => (if v.sum = w.sum then 1 else 0) * f v) v
  ring

def wt : ℕ → ℝ
  | 0 => 1
  | a + 1 => wt a * √(K - a : ℝ) / √(a + 1 : ℝ)
def ground : Vec
  | [] => 1
  | s :: w => wt s * (√(1 - pp) / √pp) ^ w.sum * ground w

lemma ground_spec {n : ℕ} {w : List ℕ} (hw : w ∈ words n) : 0 < ground w ∧ Ham ground w = 0 := by
  obtain ⟨p1, p2, p3⟩ := pp_facts
  --> p1 : 0 < pp;  p2 : 0 ≤ 1 - pp;  p3 : √pp * √(1 - pp) = 1 / (2 * anisotropy)
  have a0 : 0 < anisotropy := by linarith [aniso_gt]
  have p4 : 0 < √pp := by positivity
  have p5 : 0 < √(1 - pp) := (pos_iff_pos_of_mul_pos (by rw [p3]; positivity)).1 p4
  have wp : ∀ a, a < K + 1 → 0 < wt a := by
    intro a
    --> a : ℕ  ⊢ a < K + 1 → 0 < wt a
    induction a with
    --> ⊢ 0 < K + 1 → 0 < wt 0
    | zero => simp [wt]
    | succ a ih =>
      --> ih : a < K + 1 → 0 < wt a  ⊢ a + 1 < K + 1 → 0 < wt (a + 1)
      intro ha
      --> ha : a + 1 < K + 1
      have := ih (by omega)
      --> this : 0 < wt a
      have : (0 : ℝ) < K - a := by simpa using ha
      unfold wt; /-> ⊢ 0 < wt a * √(↑K - ↑a) / √(↑a + 1) -/ positivity
  induction n generalizing w with
  --> hw : w ∈ words 0
  | zero => rw [mem_words_zero.1 hw]; /-> ⊢ 0 < ground [] ∧ Ham ground [] = 0 -/ simp [ground, Ham]
  | succ n ih =>
    --> ih : ∀ {w : List ℕ}, w ∈ words n → 0 < ground w ∧ Ham ground w = 0;  hw : w ∈ words (n + 1)
    obtain ⟨s, w, ⟨hs, hw'⟩, rfl⟩ := mem_words_succ.1 hw
    --> s : ℕ;  hs : s < K + 1;  hw' : w ∈ words n;  hw : s :: w ∈ words (n + 1)
    --> ⊢ 0 < ground (s :: w) ∧ Ham ground (s :: w) = 0
    obtain ⟨i1, i2⟩ := ih hw'
    --> i1 : 0 < ground w;  i2 : Ham ground w = 0
    refine ⟨by have := wp s hs; unfold ground; positivity, ?_⟩
    --> ⊢ Ham ground (s :: w) = 0
    rw [Ham, Ham_congr hw' (g := fun v => wt s * (√(1 - pp) / √pp) ^ w.sum * ground v)
      fun v _ c => by simp only [ground, c], Ham_mul, i2, mul_zero, add_zero]
    --> ⊢ hb ground (s :: w) = 0
    cases w with
    --> hw' : [] ∈ words n;  hw : [s] ∈ words (n + 1);  i1 : 0 < ground [];  i2 : Ham ground [] = 0
    --> ⊢ hb ground [s] = 0
    | nil => rfl
    | cons t w =>
      --> t : ℕ;  hw' : t :: w ∈ words n;  hw : s :: t :: w ∈ words (n + 1);  i1 : 0 < ground (t :: w)
      --> i2 : Ham ground (t :: w) = 0  ⊢ hb ground (s :: t :: w) = 0
      have ht := (mem_words.1 hw').2 t (by simp)
      --> ht : t < K + 1
      rw [hb, h_apply (by omega) (by omega) fun a b => ground (a :: b :: w)]
      --> ⊢ ∑ a ∈ range K, ∑ b ∈ range K, vv a b s t * grad (fun a b => ground (a :: b :: w)) a b = 0
      refine sum_eq_zero fun a _ => sum_eq_zero fun b _ => mul_eq_zero_of_right _ ?_
      --> a : ℕ;  x✝¹ : a ∈ range K;  b : ℕ;  x✝ : b ∈ range K
      --> ⊢ grad (fun a b => ground (a :: b :: w)) a b = 0
      have : 0 < √(a + 1 : ℝ) := by positivity
      have : 0 < √(b + 1 : ℝ) := by positivity
      simp only [grad, ground, wt, List.sum_cons, pow_add]
      --> ⊢ √pp * (√(↑K - ↑a) * √(↑b + 1)) * (wt a * ((√(1 - pp) / √pp) ^ b * (√(1 - pp) / √pp) ^ 1 * (√(1 - pp) / √pp) ^ w.sum) * (wt b * √(↑K - ↑b) / √(↑b + 1) * (√(1 - pp) / √pp) ^ w.sum * ground w)) - √(1 - pp) * (√(↑a + 1) * √(↑K - ↑b)) * (wt a * √(↑K - ↑a) / √(↑a + 1) * ((√(1 - pp) / √pp) ^ b * (√(1 - pp) / √pp) ^ w.sum) * (wt b * (√(1 - pp) / √pp) ^ w.sum * ground w)) = 0
      field_simp
      --> ⊢ √(↑K - ↑a) * wt a * √(1 - pp) * (√(1 - pp) / √pp) ^ b * ((√(1 - pp) / √pp) ^ w.sum) ^ 2 * wt b * √(↑K - ↑b) * ground w * (1 - 1) = 0
      ring

lemma Eig.zero {n Q : ℕ} {E : ℝ} (e : Eig n Q E) : Eig n Q 0 := by
  obtain ⟨f, hf, ⟨w, hw, h0⟩, -⟩ := e
  --> f : Vec;  hf : Sec n Q f;  w : List ℕ;  hw : w ∈ words n;  h0 : f w ≠ 0
  have : w.sum = Q := by by_contra c; /-> c : ¬w.sum = Q  ⊢ False -/ exact h0 (hf w hw c)
  exact this ▸ eig_of hw (ground_spec hw).1.ne' fun v hv => by simp [(ground_spec hv).2]

lemma exists_eig {ι : Type} [Fintype ι] (T : EuclideanSpace ℝ ι →ₗ[ℝ] EuclideanSpace ℝ ι) (hs : T.IsSymmetric)
    (x : EuclideanSpace ℝ ι) (lo hi : ℝ) (hx : inner ℝ (T x - lo • x) (T x - hi • x) < 0) :
    ∃ (E : ℝ) (v : EuclideanSpace ℝ ι), inner ℝ v x ≠ 0 ∧ T v = E • v ∧ (E - lo) * (E - hi) < 0 := by
  by_contra! c
  --> c : ∀ (E : ℝ) (v : EuclideanSpace ℝ ι), inner ℝ v x ≠ 0 → T v = E • v → 0 ≤ (E - lo) * (E - hi)
  --> ⊢ False
  let b := hs.eigenvectorBasis rfl
  rw [← b.sum_inner_mul_inner] at hx
  --> hx : ∑ i, inner ℝ (T x - lo • x) (b i) * inner ℝ (b i) (T x - hi • x) < 0
  refine hx.not_ge (sum_nonneg fun i _ => ?_)
  --> i : Fin (Module.finrank ℝ (EuclideanSpace ℝ ι));  x✝ : i ∈ univ
  --> ⊢ 0 ≤ inner ℝ (T x - lo • x) (b i) * inner ℝ (b i) (T x - hi • x)
  have e : T (b i) = hs.eigenvalues rfl i • b i := hs.apply_eigenvectorBasis rfl i
  rw [real_inner_comm (b i)]
  --> ⊢ 0 ≤ inner ℝ (b i) (T x - lo • x) * inner ℝ (b i) (T x - hi • x)
  simp only [inner_sub_right, ← hs (b i) x, e, real_inner_smul_left, real_inner_smul_right]
  --> ⊢ 0 ≤ (hs.eigenvalues ⋯ i * inner ℝ (b i) x - lo * inner ℝ (b i) x) * (hs.eigenvalues ⋯ i * inner ℝ (b i) x - hi * inner ℝ (b i) x)
  by_cases z : inner ℝ (b i) x = 0
  --> z : inner ℝ (b i) x = 0
  · simp [z]
  --> z : ¬inner ℝ (b i) x = 0
  · linarith [mul_nonneg (c _ _ z e) (sq_nonneg (inner ℝ (b i) x))]

lemma temple_vector {n Q : ℕ} {f : Vec} (hf : Sec n Q f) {lo hi : ℝ}
    (hx : ip n (Ham f) (Ham f) - (lo + hi) * ip n f (Ham f) + lo * hi * ip n f f < 0) :
    ∃ E, (∃ v, Sec n Q v ∧ ip n v f ≠ 0 ∧ ∀ w ∈ words n, Ham v w = E * v w) ∧ (E - lo) * (E - hi) < 0 := by
  let S := (words n).filter fun w => w.sum = Q
  let ex : EuclideanSpace ℝ S → Vec := fun x w => if c : w ∈ S then x ⟨w, c⟩ else 0
  have e1 : ∀ x (w : S), ex x w = x w := fun x w => dif_pos w.2
  have e2 : ∀ x, Sec n Q (ex x) := fun x w _ c => dif_neg fun m : w ∈ S => c (mem_filter.1 m).2
  have e3 : ∀ g g', Sec n Q g → ip n g g' = ∑ w : S, g w * g' w := fun g g' hg => by
    --> g g' : Vec;  hg : Sec n Q g  ⊢ ip n g g' = ∑ w, g ↑w * g' ↑w
    rw [sum_coe_sort S fun w => g w * g' w, ip, sum_filter_of_ne]
    --> ⊢ ∀ x ∈ words n, g x * g' x ≠ 0 → x.sum = Q
    intro w hw c; by_contra c'; /-> w : List ℕ;  hw : w ∈ words n;  c : g w * g' w ≠ 0;  c' : ¬w.sum = Q  ⊢ False -/ simp [hg w hw c'] at c
  let T : EuclideanSpace ℝ S →ₗ[ℝ] EuclideanSpace ℝ S :=
    { toFun := fun x => WithLp.toLp 2 fun w => Ham (ex x) w
      map_add' := fun x y => by
        --> x y : EuclideanSpace ℝ ↥S
        --> ⊢ (WithLp.toLp 2 fun w => Ham (ex (x + y)) ↑w) = (WithLp.toLp 2 fun w => Ham (ex x) ↑w) + WithLp.toLp 2 fun w => Ham (ex y) ↑w
        have : ex (x + y) = fun w => ex x w + ex y w := by ext w; /-> w : List ℕ  ⊢ ex (x + y) w = ex x w + ex y w -/ by_cases c : w ∈ S <;> simp [ex, c]
        ext w; /-> w : ↥S  ⊢ ….ofLp w = (… + …).ofLp w -/ simp [this, Ham_add]
      map_smul' := fun a x => by
        --> a : ℝ;  x : EuclideanSpace ℝ ↥S
        --> ⊢ (WithLp.toLp 2 fun w => Ham (ex (a • x)) ↑w) = (RingHom.id ℝ) a • WithLp.toLp 2 fun w => Ham (ex x) ↑w
        have : ex (a • x) = fun w => a * ex x w := by ext w; /-> w : List ℕ  ⊢ ex (a • x) w = a * ex x w -/ by_cases c : w ∈ S <;> simp [ex, c]
        ext w; simp [this, Ham_mul] }
  have e4 : ∀ x (w : S), T x w = Ham (ex x) w := fun _ _ => rfl
  have e5 : ∀ x y : EuclideanSpace ℝ S, inner ℝ x y = ∑ w, x w * y w := fun x y => by
    --> x y : EuclideanSpace ℝ ↥S  ⊢ inner ℝ x y = ∑ w, x.ofLp w * y.ofLp w
    simp only [PiLp.inner_apply]; /-> ⊢ ∑ i, inner ℝ (x.ofLp i) (y.ofLp i) = ∑ x_1, x.ofLp x_1 * y.ofLp x_1 -/ exact sum_congr rfl fun _ _ => by simp [mul_comm]
  have hs : T.IsSymmetric := fun x y => by
    --> x y : EuclideanSpace ℝ ↥S  ⊢ inner ℝ (T x) y = inner ℝ x (T y)
    have := Ham_symm n (ex y) (ex x)
    --> this : ip n (ex y) (Ham (ex x)) = ip n (ex x) (Ham (ex y))
    rw [e3 _ _ (e2 _), e3 _ _ (e2 _)] at this
    --> this : ∑ w, ex y ↑w * Ham (ex x) ↑w = ∑ w, ex x ↑w * Ham (ex y) ↑w
    rw [real_inner_comm, e5, e5]
    --> ⊢ ∑ w, y.ofLp w * (T x).ofLp w = ∑ w, x.ofLp w * (T y).ofLp w
    simpa only [e1, e4] using this
  let x : EuclideanSpace ℝ S := WithLp.toLp 2 fun w => f w
  have e6 : ∀ w : S, T x w = Ham f w := fun w =>
    Ham_congr (mem_filter.1 w.2).1 fun v hv c => dif_pos (mem_filter.2 ⟨hv, c.trans (mem_filter.1 w.2).2⟩)
  obtain ⟨E, v, v0, hv, hE⟩ := exists_eig T hs x lo hi (by
    --> ⊢ inner ℝ (T x - lo • x) (T x - hi • x) < 0
    rw [e3 _ _ hf, e3 _ _ hf, e3 _ _ hf.ham] at hx
    --> hx : ∑ w, Ham f ↑w * Ham f ↑w - (lo + hi) * ∑ w, f ↑w * Ham f ↑w + lo * hi * ∑ w, f ↑w * f ↑w < 0
    refine lt_of_eq_of_lt ?_ hx
    --> ⊢ … = ∑ w, Ham f ↑w * Ham f ↑w - (lo + hi) * ∑ w, f ↑w * Ham f ↑w + lo * hi * ∑ w, f ↑w * f ↑w
    simp only [e5, mul_sum, ← sum_sub_distrib, ← sum_add_distrib]
    --> ⊢ ∑ x_1, (T x - lo • x).ofLp x_1 * (T x - hi • x).ofLp x_1 = ∑ x, (Ham f ↑x * Ham f ↑x - (lo + hi) * (f ↑x * Ham f ↑x) + lo * hi * (f ↑x * f ↑x))
    refine sum_congr rfl fun w _ => ?_
    --> w : ↥S;  x✝ : w ∈ univ
    --> ⊢ (T x - lo • x).ofLp w * (T x - hi • x).ofLp w = Ham f ↑w * Ham f ↑w - (lo + hi) * (f ↑w * Ham f ↑w) + lo * hi * (f ↑w * f ↑w)
    show (T x w - lo * f w) * (T x w - hi * f w) = _
    --> ⊢ ((T x).ofLp w - lo * f ↑w) * ((T x).ofLp w - hi * f ↑w) = …
    rw [e6]; /-> ⊢ (Ham f ↑w - lo * f ↑w) * (Ham f ↑w - hi * f ↑w) = … -/ ring)
  --> E : ℝ;  v : EuclideanSpace ℝ ↥S;  v0 : inner ℝ v x ≠ 0;  hv : T v = E • v
  --> hE : (E - lo) * (E - hi) < 0
  refine ⟨E, ⟨ex v, e2 v, ?_, fun w hw => ?_⟩, hE⟩
  --> ⊢ ip n (ex v) f ≠ 0
  · rw [e5] at v0
    --> v0 : ∑ w, v.ofLp w * x.ofLp w ≠ 0
    simp only [e3 _ _ (e2 v), e1]; /-> ⊢ ∑ x, v.ofLp x * f ↑x ≠ 0 -/ exact v0
  --> w : List ℕ;  hw : w ∈ words n  ⊢ Ham (ex v) w = E * ex v w
  · by_cases c : w.sum = Q
    --> c : w.sum = Q
    · have m : w ∈ S := mem_filter.2 ⟨hw, c⟩
      rw [← e4 v ⟨w, m⟩, hv, e1 v ⟨w, m⟩]; /-> ⊢ (E • v).ofLp ⟨w, m⟩ = E * v.ofLp ⟨w, m⟩ -/ rfl
    --> c : ¬w.sum = Q
    · rw [(e2 v).ham w hw c, e2 v w hw c, mul_zero]

lemma ip_ne {n : ℕ} {v f : Vec} (e : ip n v f ≠ 0) : ∃ w ∈ words n, v w ≠ 0 := by
  obtain ⟨w, hw, c⟩ := exists_ne_zero_of_sum_ne_zero e
  --> w : List ℕ;  hw : w ∈ words n;  c : v w * f w ≠ 0
  exact ⟨w, hw, left_ne_zero_of_mul c⟩

/-- Temple's inequality, in the form that locates an eigenvalue. -/
lemma temple {n Q : ℕ} {f : Vec} (hf : Sec n Q f) {lo hi : ℝ}
    (hx : ip n (Ham f) (Ham f) - (lo + hi) * ip n f (Ham f) + lo * hi * ip n f f < 0) :
    ∃ E, Eig n Q E ∧ (E - lo) * (E - hi) < 0 := by
  obtain ⟨E, ⟨v, a, b, c⟩, e⟩ := temple_vector hf hx
  --> E : ℝ;  e : (E - lo) * (E - hi) < 0;  v : Vec;  a : Sec n Q v;  b : ip n v f ≠ 0
  --> c : ∀ w ∈ words n, Ham v w = E * v w
  exact ⟨E, ⟨v, a, ip_ne b, c⟩, e⟩

/-- In the sector, `H ≥ β` on a subspace of codimension at most `c`. -/
def Count (n Q : ℕ) (β : ℝ) (c : ℕ) : Prop :=
  ∃ φ : ℕ → Vec, ∀ f, Sec n Q f → (∀ j < c, ip n (φ j) f = 0) → β * ip n f f ≤ ip n f (Ham f)

lemma Count.family {n Q c : ℕ} {β : ℝ} (hc : Count n Q β c) {S : Type} [Fintype S] (f : S → Vec) (en : S → ℝ)
    (f1 : ∀ E, Sec n Q (f E)) (f2 : ∀ E, ∃ w ∈ words n, f E w ≠ 0) (f3 : ∀ E, ∀ w ∈ words n, Ham (f E) w = en E * f E w)
    (f4 : ∀ E, en E < β) (f5 : ∀ E F, E ≠ F → en F = en E → ip n (f E) (f F) = 0) : Fintype.card S ≤ c := by
  by_contra! lt
  --> lt : c < Fintype.card S  ⊢ False
  obtain ⟨φ, hφ⟩ := hc
  --> φ : ℕ → Vec
  --> hφ : ∀ (f : Vec), Sec n Q f → (∀ j < c, ip n (φ j) f = 0) → β * ip n f f ≤ ip n f (Ham f)
  let M : Matrix (Fin c) S ℝ := .of fun j E => ip n (f E) (φ j)
  obtain ⟨a, ha, a0⟩ := (Submodule.ne_bot_iff _).1 (LinearMap.ker_ne_bot_of_finrank_lt (f := M.mulVecLin) (by simpa using lt))
  --> a : S → ℝ;  ha : a ∈ M.mulVecLin.ker;  a0 : a ≠ 0
  have e1 : ∀ g (E : S), ip n g (Ham (f E)) = en E * ip n g (f E) := fun g E => by
    --> g : Vec;  E : S  ⊢ ip n g (Ham (f E)) = en E * ip n g (f E)
    simp only [ip, mul_sum]; /-> ⊢ ∑ w ∈ words n, g w * Ham (f E) w = ∑ i ∈ words n, en E * (g i * f E i) -/ exact sum_congr rfl fun w hw => by rw [f3 E w hw]; /-> w : List ℕ;  hw : w ∈ words n  ⊢ g w * (en E * f E w) = en E * (g w * f E w) -/ ring
  let g : Vec := fun w => ∑ E, a E * f E w
  have e2 : ∀ E, ip n g (f E) = a E * ip n (f E) (f E) := fun E => by
    --> E : S  ⊢ ip n g (f E) = a E * ip n (f E) (f E)
    rw [ip_sum, sum_eq_single_of_mem E (mem_univ _)]
    --> ⊢ ∀ b ∈ univ, b ≠ E → a b * ip n (f b) (f E) = 0
    intro F _ ne
    --> F : S;  a✝ : F ∈ univ;  ne : F ≠ E  ⊢ a F * ip n (f F) (f E) = 0
    have := Ham_symm n (f F) (f E)
    --> this : ip n (f F) (Ham (f E)) = ip n (f E) (Ham (f F))
    rw [e1, e1, ip_comm n (f E)] at this
    --> this : en E * ip n (f F) (f E) = en F * ip n (f F) (f E)
    rcases mul_eq_mul_right_iff.1 this with c | c
    --> lt : c✝ < Fintype.card S
    --> hφ : ∀ (f : Vec), Sec n Q f → (∀ j < c✝, ip n (φ j) f = 0) → β * ip n f f ≤ ip n f (Ham f)
    --> M : Matrix (Fin c✝) S ℝ;  c : en E = en F
    · simp [f5 F E ne c]
    --> lt : c✝ < Fintype.card S
    --> hφ : ∀ (f : Vec), Sec n Q f → (∀ j < c✝, ip n (φ j) f = 0) → β * ip n f f ≤ ip n f (Ham f)
    --> M : Matrix (Fin c✝) S ℝ;  c : ip n (f F) (f E) = 0
    · simp [c]
  have := hφ g (fun w hw c => sum_eq_zero fun E _ => by simp [f1 E w hw c]) (fun j hj => by
    --> j : ℕ;  hj : j < c  ⊢ ip n (φ j) g = 0
    rw [ip_comm, ip_sum]
    --> ⊢ ∑ i, a i * ip n (f i) (φ j) = 0
    have := congrFun (LinearMap.mem_ker.1 ha) ⟨j, hj⟩
    --> this : M.mulVecLin a ⟨j, hj⟩ = 0 ⟨j, hj⟩
    simpa [M, Matrix.mulVec, dotProduct, mul_comm] using this)
  --> this : β * ip n g g ≤ ip n g (Ham g)
  rw [ip_sum, ip_sum, mul_sum] at this
  --> this : ∑ i, β * (a i * ip n (f i) g) ≤ ∑ i, a i * ip n (f i) (Ham g)
  simp only [Ham_symm n _ g, e1, ip_comm n _ g, e2] at this
  --> this : ∑ x, β * (a x * (a x * ip n (f x) (f x))) ≤ ∑ x, a x * (en x * (a x * ip n (f x) (f x)))
  have pos : ∀ E : S, 0 < (β - en E) * ip n (f E) (f E) := fun E => by
    --> E : S  ⊢ 0 < (β - en E) * ip n (f E) (f E)
    obtain ⟨w, hw, c⟩ := f2 E
    --> lt : c✝ < Fintype.card S
    --> hφ : ∀ (f : Vec), Sec n Q f → (∀ j < c✝, ip n (φ j) f = 0) → β * ip n f f ≤ ip n f (Ham f)
    --> M : Matrix (Fin c✝) S ℝ;  w : List ℕ;  hw : w ∈ words n;  c : f E w ≠ 0
    exact mul_pos (sub_pos.2 (f4 E)) (sum_pos' (fun _ _ => mul_self_nonneg _) ⟨w, hw, mul_self_pos.2 c⟩)
  obtain ⟨E, hE⟩ := Function.ne_iff.1 a0
  --> E : S;  hE : a E ≠ 0 E
  refine this.not_gt (sum_lt_sum (fun F _ => ?_) ⟨E, mem_univ _, ?_⟩)
  --> F : S;  x✝ : F ∈ univ
  --> ⊢ a F * (en F * (a F * ip n (f F) (f F))) ≤ β * (a F * (a F * ip n (f F) (f F)))
  · linarith [mul_nonneg (pos F).le (mul_self_nonneg (a F))]
  --> ⊢ a E * (en E * (a E * ip n (f E) (f E))) < β * (a E * (a E * ip n (f E) (f E)))
  · linarith [mul_pos (pos E) (mul_self_pos.2 hE)]

lemma Count.card_le {n Q c : ℕ} {β : ℝ} (hc : Count n Q β c) (S : Finset ℝ)
    (hS : ∀ E ∈ S, Eig n Q E ∧ E < β) : S.card ≤ c := by
  choose f f1 f2 f3 using fun E : S => (hS E E.2).1
  --> f : ↥S → Vec;  f1 : ∀ (E : ↥S), Sec n Q (f E);  f2 : ∀ (E : ↥S), ∃ w ∈ words n, f E w ≠ 0
  --> f3 : ∀ (E : ↥S), ∀ w ∈ words n, Ham (f E) w = ↑E * f E w
  simpa using hc.family f (↑) f1 f2 f3 (fun E => (hS E E.2).2) fun E F ne e => absurd (Subtype.ext e).symm ne

end
end XXZ

/-! ## The martingale recursion

`Om T n Q i` spans the retained low-energy space of the last `n` sites, with `Q - 1` holes. These spaces are nested.
The energy of `n + 1` sites is at least `β`, plus a small matrix `X` on the retained space and one more site. -/
namespace XXZ
open Finset
noncomputable section

def Om (D : ℕ) (T : ℕ → ℕ → ℕ → ℕ → ℕ → ℝ) : ℕ → ℕ → ℕ → Vec
  | 0, _, j, _ => if j = 0 then 1 else 0
  | n + 1, Q, j, w => ∑ i ∈ range D, T n Q w.headI i j * Om D T n (Q - w.headI) i w.tail

def qf (D : ℕ) (X : ℕ → ℕ → ℕ → ℕ → ℝ) (y : ℕ → ℕ → ℝ) : ℝ :=
  ∑ s ∈ R, ∑ i ∈ range D, ∑ t ∈ R, ∑ j ∈ range D, y s i * X s i t j * y t j

def push (D : ℕ) (T : ℕ → ℕ → ℕ → ℝ) (y : ℕ → ℕ → ℝ) (j : ℕ) : ℝ := ∑ s ∈ R, ∑ i ∈ range D, T s i j * y s i

structure Martingale (D : ℕ) (β : ℝ) (T : ℕ → ℕ → ℕ → ℕ → ℕ → ℝ) (X : ℕ → ℕ → ℕ → ℕ → ℕ → ℕ → ℝ) : Prop where
  pos : 0 < D
  contract : ∀ n Q y, ∑ j ∈ range D, push D (T n Q) y j ^ 2 ≤ ∑ s ∈ R, ∑ i ∈ range D, y s i ^ 2
  start : ∀ s < K + 1, X 0 (s + 1) s 0 s 0 ≤ -β
  step : ∀ n Q (y : ℕ → ℕ → ℕ → ℝ), qf D (X (n + 1) Q) (fun s => push D (T n (Q - s)) (y s)) ≤
    ∑ s ∈ R, qf D (X n (Q - s)) (y s) +
      ∑ i ∈ range D, ∑ s ∈ R, ∑ t ∈ R, y s t i * ∑ a ∈ R, ∑ b ∈ R, h s t a b * y a b i

variable {D : ℕ} {β : ℝ} {T : ℕ → ℕ → ℕ → ℕ → ℕ → ℝ} {X : ℕ → ℕ → ℕ → ℕ → ℕ → ℕ → ℝ}

def coords (D : ℕ) (T : ℕ → ℕ → ℕ → ℕ → ℕ → ℝ) (n Q : ℕ) (f : Vec) (s i : ℕ) : ℝ :=
  ip n (Om D T n (Q - s) i) fun w => f (s :: w)

lemma ip_Om (n Q j : ℕ) (f : Vec) : ip (n + 1) (Om D T (n + 1) Q j) f = push D (T n Q) (coords D T n Q f) j := by
  rw [ip_succ]
  --> ⊢ (∑ s ∈ R, ip n (fun w => Om D T (n + 1) Q j (s :: w)) fun w => f (s :: w)) = push D (T n Q) (coords D T n Q f) j
  exact sum_congr rfl fun s _ => ip_sum n (range D) (fun i => T n Q s i j) (Om D T n (Q - s)) _

lemma Martingale.bessel (M : Martingale D β T X) (n Q : ℕ) (f : Vec) :
    ∑ j ∈ range D, ip n (Om D T n Q j) f ^ 2 ≤ ip n f f := by
  induction n generalizing Q f with
  --> ⊢ ∑ j ∈ range D, ip 0 (Om D T 0 Q j) f ^ 2 ≤ ip 0 f f
  | zero => simp [ip, words, Om, M.pos, sq]
  | succ n ih =>
    --> ih : ∀ (Q : ℕ) (f : Vec), ∑ j ∈ range D, ip n (Om D T n Q j) f ^ 2 ≤ ip n f f
    --> ⊢ ∑ j ∈ range D, ip (n + 1) (Om D T (n + 1) Q j) f ^ 2 ≤ ip (n + 1) f f
    simp only [ip_Om]
    --> ⊢ ∑ x ∈ range D, push D (T n Q) (coords D T n Q f) x ^ 2 ≤ ip (n + 1) f f
    rw [ip_succ]
    --> ⊢ … ≤ ∑ s ∈ R, ip n (fun w => f (s :: w)) fun w => f (s :: w)
    exact (M.contract _ _ _).trans (sum_le_sum fun s _ => ih _ _)

lemma Martingale.bound (M : Martingale D β T X) (n Q : ℕ) (f : Vec)
    (hf : ∀ w ∈ words (n + 1), w.sum + 1 ≠ Q → f w = 0) :
    qf D (X n Q) (coords D T n Q f) ≤ ip (n + 1) f (Ham f) - β * ip (n + 1) f f := by
  induction n generalizing Q f with
  | zero =>
    --> hf : ∀ w ∈ words (0 + 1), w.sum + 1 ≠ Q → f w = 0
    --> ⊢ qf D (X 0 Q) (coords D T 0 Q f) ≤ ip (0 + 1) f (Ham f) - β * ip (0 + 1) f f
    have z : ∀ s ∈ R, s + 1 ≠ Q → f [s] = 0 := fun s hs c =>
      hf _ (cons_mem.2 ⟨mem_range.1 hs, mem_words_zero.2 rfl⟩) (by simpa using c)
    have e : qf D (X 0 Q) (coords D T 0 Q f) = ∑ s ∈ R, ∑ t ∈ R, f [s] * X 0 Q s 0 t 0 * f [t] := by
      simp [qf, coords, ip, words, Om, M.pos]
    rw [e, ip_succ, ip_succ, mul_sum, ← sum_sub_distrib]
    --> ⊢ ∑ s ∈ R, ∑ t ∈ R, f [s] * X 0 Q s 0 t 0 * f [t] ≤ ∑ x ∈ R, ((ip 0 (fun w => f (x :: w)) fun w => Ham f (x :: w)) - β * ip 0 (fun w => f (x :: w)) fun w => f (x :: w))
    refine sum_le_sum fun s hs => ?_
    --> s : ℕ;  hs : s ∈ R
    --> ⊢ … ≤ (ip 0 (fun w => f (s :: w)) fun w => Ham f (s :: w)) - β * ip 0 (fun w => f (s :: w)) fun w => f (s :: w)
    simp only [ip, words, sum_singleton, Ham, hb]
    --> ⊢ ∑ t ∈ R, f [s] * X 0 Q s 0 t 0 * f [t] ≤ f [s] * (0 + 0) - β * (f [s] * f [s])
    by_cases c : s + 1 = Q
    --> c : s + 1 = Q
    · rw [sum_eq_single_of_mem s hs fun t ht ne => by simp [z t ht (by omega)], ← c]
      --> ⊢ f [s] * X 0 (s + 1) s 0 s 0 * f [s] ≤ f [s] * (0 + 0) - β * (f [s] * f [s])
      nlinarith [mul_self_nonneg (f [s]), M.start s (mem_range.1 hs)]
    --> c : ¬s + 1 = Q
    · simp [z s hs c]
  | succ n ih =>
    --> ih : ∀ (Q : ℕ) (f : Vec), (∀ w ∈ words (n + 1), w.sum + 1 ≠ Q → f w = 0) → qf D (X n Q) (coords D T n Q f) ≤ ip (n + 1) f (Ham f) - β * ip (n + 1) f f
    --> hf : ∀ w ∈ words (n + 1 + 1), w.sum + 1 ≠ Q → f w = 0
    --> ⊢ qf D (X (n + 1) Q) (coords D T (n + 1) Q f) ≤ ip (n + 1 + 1) f (Ham f) - β * ip (n + 1 + 1) f f
    let y := fun s => coords D T n (Q - s) fun w => f (s :: w)
    have e : coords D T (n + 1) Q f = fun s => push D (T n (Q - s)) (y s) := by
      ext s j; /-> s j : ℕ  ⊢ coords D T (n + 1) Q f s j = push D (T n (Q - s)) (y s) j -/ exact ip_Om _ _ _ _
    have a := sum_le_sum fun s (hs : s ∈ R) => ih (Q - s) (fun w => f (s :: w))
      fun w hw c => hf _ (cons_mem.2 ⟨mem_range.1 hs, hw⟩) (by simp; /-> s : ℕ;  hs : s ∈ R;  w : List ℕ;  hw : w ∈ words (n + 1);  c : w.sum + 1 ≠ Q - s  ⊢ ¬s + w.sum + 1 = Q -/ omega)
    --> a : ∑ i ∈ R, qf D (X n (Q - i)) (coords D T n (Q - i) fun w => f (i :: w)) ≤ ∑ i ∈ R, (ip (n + 1) (fun w => f (i :: w)) (Ham fun w => f (i :: w)) - β * ip (n + 1) (fun w => f (i :: w)) fun w => f (i :: w))
    have b : ∑ i ∈ range D, ∑ s ∈ R, ∑ t ∈ R, y s t i * ∑ a ∈ R, ∑ b ∈ R, h s t a b * y a b i ≤ ip (n + 2) f (hb f) := by
      rw [ip_hb, sum_congr rfl fun i _ => h_form (fun s t => y s t i) (fun s t => y s t i), ← sum_comm3]
      --> ⊢ ∑ a ∈ range K, ∑ b ∈ range K, ∑ c ∈ range D, grad (fun s t => y s t c) a b * grad (fun s t => y s t c) a b ≤ ∑ a ∈ range K, ∑ b ∈ range K, ip n (Grad f a b) (Grad f a b)
      refine sum_le_sum fun a _ => sum_le_sum fun b _ => le_of_eq_of_le ?_ (M.bessel n (Q - (a + b + 1)) _)
      --> a : ℕ;  x✝¹ : a ∈ range K;  b : ℕ;  x✝ : b ∈ range K
      --> ⊢ … = ∑ j ∈ range D, ip n (Om D T n (Q - (a + b + 1)) j) (Grad f a b) ^ 2
      refine sum_congr rfl fun i _ => ?_
      --> i : ℕ;  x✝ : i ∈ range D
      --> ⊢ grad (fun s t => y s t i) a b * grad (fun s t => y s t i) a b = ip n (Om D T n (Q - (a + b + 1)) i) (Grad f a b) ^ 2
      rw [← sq]; congr 1
      --> ⊢ grad (fun s t => y s t i) a b = ip n (Om D T n (Q - (a + b + 1)) i) (Grad f a b)
      simp only [grad, Grad, y, coords, ip, show Q - a - (b + 1) = Q - (a + b + 1) by omega,
        show Q - (a + 1) - b = Q - (a + b + 1) by omega, mul_sum, ← sum_sub_distrib]
      --> ⊢ ∑ x ∈ words n, (√pp * (√(↑K - ↑a) * √(↑b + 1)) * (Om D T n (Q - (a + b + 1)) i x * f (a :: (b + 1) :: x)) - √(1 - pp) * (√(↑a + 1) * √(↑K - ↑b)) * (Om D T n (Q - (a + b + 1)) i x * f ((a + 1) :: b :: x))) = ∑ w ∈ words n, Om D T n (Q - (a + b + 1)) i w * (√pp * (√(↑K - ↑a) * √(↑b + 1)) * f (a :: (b + 1) :: w) - √(1 - pp) * (√(↑a + 1) * √(↑K - ↑b)) * f ((a + 1) :: b :: w))
      exact sum_congr rfl fun _ _ => by ring
    rw [sum_sub_distrib, ← mul_sum] at a
    --> a : … ≤ ∑ x ∈ R, ip (n + 1) (fun w => f (x :: w)) (Ham fun w => f (x :: w)) - β * ∑ i ∈ R, …
    rw [e, ip_Ham, ip_succ (n + 1) f f]
    --> ⊢ (qf D (X (n + 1) Q) fun s => push D (T n (Q - s)) (y s)) ≤ ip (n + 1 + 1) f (hb f) + ∑ s ∈ R, ip (n + 1) (fun w => f (s :: w)) (Ham fun w => f (s :: w)) - β * ∑ s ∈ R, ip (n + 1) (fun w => f (s :: w)) fun w => f (s :: w)
    have := M.step n Q y
    --> this : (qf D (X (n + 1) Q) fun s => push D (T n (Q - s)) (y s)) ≤ ∑ s ∈ R, qf D (X n (Q - s)) (y s) + ∑ i ∈ range D, ∑ s ∈ R, ∑ t ∈ R, y s t i * ∑ a ∈ R, ∑ b ∈ R, h s t a b * y a b i
    linarith

lemma Martingale.count (M : Martingale D β T X) (n Q c : ℕ) (z : ℕ → ℕ → ℕ → ℝ)
    (hz : ∀ y, 0 ≤ qf D (X n (Q + 1)) y + ∑ j ∈ range c, push D z y j ^ 2) : Count (n + 1) Q β c := by
  refine ⟨fun j w => ∑ i ∈ range D, z w.headI i j * Om D T n (Q + 1 - w.headI) i w.tail, fun f hf o => ?_⟩
  --> f : Vec;  hf : Sec (n + 1) Q f
  --> o : ∀ j < c, ip (n + 1) ((fun j w => ∑ i ∈ range D, z w.headI i j * Om D T n (Q + 1 - w.headI) i w.tail) j) f = 0
  --> ⊢ β * ip (n + 1) f f ≤ ip (n + 1) f (Ham f)
  have a := M.bound n (Q + 1) f fun w hw e => hf w hw (by omega)
  --> a : qf D (X n (Q + 1)) (coords D T n (Q + 1) f) ≤ ip (n + 1) f (Ham f) - β * ip (n + 1) f f
  have b := hz (coords D T n (Q + 1) f)
  --> b : 0 ≤ qf D (X n (Q + 1)) (coords D T n (Q + 1) f) + ∑ j ∈ range c, push D z (coords D T n (Q + 1) f) j ^ 2
  rw [sum_eq_zero] at b
  --> b : 0 ≤ qf D (X n (Q + 1)) (coords D T n (Q + 1) f) + 0
  · linarith
  --> ⊢ ∀ x ∈ range c, push D z (coords D T n (Q + 1) f) x ^ 2 = 0
  · intro j hj
    --> j : ℕ;  hj : j ∈ range c  ⊢ push D z (coords D T n (Q + 1) f) j ^ 2 = 0
    rw [sq_eq_zero_iff, ← o j (mem_range.1 hj), ip_succ]
    --> ⊢ push D z (coords D T n (Q + 1) f) j = ∑ s ∈ R, ip n (fun w => (fun j w => ∑ i ∈ range D, z w.headI i j * Om D T n (Q + 1 - w.headI) i w.tail) j (s :: w)) fun w => f (s :: w)
    exact sum_congr rfl fun s _ => (ip_sum n (range D) (fun i => z s i j) (Om D T n (Q + 1 - s)) _).symm

end
end XXZ

/-! ## The Hamiltonian of the problem is `Ham` -/
namespace XXZ
open Finset
noncomputable section

lemma spin_apply {L : ℕ} (a : Fin 3) (x : Fin L) (ψ : (Fin L → Fin (twoS + 1)) → ℂ) (s : Fin L → Fin (twoS + 1)) :
    (spin a x *ᵥ ψ) s = ∑ k, spinMatrix a (s x) k * ψ (Function.update s x k) := by
  simp only [Matrix.mulVec, dotProduct, spin, Matrix.of_apply]
  --> ⊢ ∑ i, (if ∀ (y : Fin L), y ≠ x → s y = i y then spinMatrix a (s x) (i x) else 0) * ψ i = …
  symm
  --> ⊢ … = ∑ i, (if ∀ (y : Fin L), y ≠ x → s y = i y then spinMatrix a (s x) (i x) else 0) * ψ i
  refine Fintype.sum_of_injective (Function.update s x) (Function.update_injective s x) _ _ (fun t ht => ?_) fun k => ?_
  --> t : Fin L → Fin (twoS + 1);  ht : t ∉ Set.range (Function.update s x)
  --> ⊢ (if ∀ (y : Fin L), y ≠ x → s y = t y then spinMatrix a (s x) (t x) else 0) * ψ t = 0
  · rw [if_neg, zero_mul]
    --> ⊢ ¬∀ (y : Fin L), y ≠ x → s y = t y
    exact fun c => ht ⟨t x, Function.update_eq_iff.2 ⟨rfl, c⟩⟩
  --> k : Fin (twoS + 1)
  --> ⊢ … = (if ∀ (y : Fin L), y ≠ x → s y = Function.update s x k y then spinMatrix a (s x) (Function.update s x k x) else 0) * ψ (Function.update s x k)
  · rw [if_pos fun y hy => (Function.update_of_ne hy _ _).symm, Function.update_self]

lemma fin_le (k : Fin (twoS + 1)) : k.val ≤ K := by rw [K_eq]; /-> ⊢ ↑k ≤ twoS -/ exact k.is_le

lemma raising_eq (j k : Fin (twoS + 1)) : raising j k = (up j k : ℝ) := by
  simp only [raising, up, Matrix.of_apply, K_eq]
  --> ⊢ (if ↑j = ↑k + 1 then ↑√((↑↑k + 1) * (↑twoS - ↑↑k)) else 0) = ↑(if ↑j = ↑k + 1 then √((↑↑k + 1) * (↑twoS - ↑↑k)) else 0)
  split_ifs <;> rfl

lemma h_spin (i j k l : Fin (twoS + 1)) : (h (K - i) (K - j) (K - k) (K - l) : ℂ) =
    (if j = l then if i = k then ((K : ℂ) / 2) ^ 2 - (i.val - K / 2) * (j.val - K / 2) +
      K / 2 * (√(1 - 1 / anisotropy ^ 2) : ℝ) * (i.val - j.val) else 0 else 0) -
    (1 / anisotropy : ℂ) * (spinMatrix 0 i k * spinMatrix 0 j l + spinMatrix 1 i k * spinMatrix 1 j l) := by
  have e0 : ∀ i k, spinMatrix 0 i k = 1 / 2 * ((up i k : ℝ) + (up k i : ℝ) : ℂ) := fun i k => by
    --> ⊢ spinMatrix 0 i k = 1 / 2 * (↑(up ↑i ↑k) + ↑(up ↑k ↑i))
    show (1 / 2 : ℂ) * (raising i k + star (raising k i)) = _
    --> ⊢ 1 / 2 * (raising i k + star (raising k i)) = 1 / 2 * (↑(up ↑i ↑k) + ↑(up ↑k ↑i))
    rw [raising_eq, raising_eq, Complex.star_def, Complex.conj_ofReal]
  have e1 : ∀ i k, spinMatrix 1 i k = -Complex.I / 2 * ((up i k : ℝ) - (up k i : ℝ) : ℂ) := fun i k => by
    --> ⊢ spinMatrix 1 i k = -Complex.I / 2 * (↑(up ↑i ↑k) - ↑(up ↑k ↑i))
    show (-Complex.I / 2 : ℂ) * (raising i k - star (raising k i)) = _
    --> ⊢ -Complex.I / 2 * (raising i k - star (raising k i)) = -Complex.I / 2 * (↑(up ↑i ↑k) - ↑(up ↑k ↑i))
    rw [raising_eq, raising_eq, Complex.star_def, Complex.conj_ofReal]
  rw [h_mir (fin_le j) (fin_le i) (fin_le l) (fin_le k), h, Complex.ofReal_sub]
  --> ⊢ ↑(if ↑j = ↑l ∧ ↑i = ↑k then pp * (↑K - ↑↑j) * ↑↑i + (1 - pp) * ↑↑j * (↑K - ↑↑i) else 0) - ↑((up ↑j ↑l * up ↑k ↑i + up ↑l ↑j * up ↑i ↑k) / (2 * anisotropy)) = …
  congr 1
  --> ⊢ … = if j = l then … else 0
  · simp only [Fin.val_inj, ite_and, pp]
    --> ⊢ ↑(if j = l then if i = k then (1 + √(1 - 1 / anisotropy ^ 2)) / 2 * (↑K - ↑↑j) * ↑↑i + (1 - (1 + √(1 - 1 / anisotropy ^ 2)) / 2) * ↑↑j * (↑K - ↑↑i) else 0 else 0) = …
    split_ifs <;> push_cast <;> ring
  --> ⊢ ↑((up ↑j ↑l * up ↑k ↑i + up ↑l ↑j * up ↑i ↑k) / (2 * anisotropy)) = 1 / ↑anisotropy * (spinMatrix 0 i k * spinMatrix 0 j l + spinMatrix 1 i k * spinMatrix 1 j l)
  · simp only [e0, e1]
    --> ⊢ … = 1 / ↑anisotropy * (1 / 2 * (↑(up ↑i ↑k) + ↑(up ↑k ↑i)) * (1 / 2 * (↑(up ↑j ↑l) + ↑(up ↑l ↑j))) + -Complex.I / 2 * (↑(up ↑i ↑k) - ↑(up ↑k ↑i)) * (-Complex.I / 2 * (↑(up ↑j ↑l) - ↑(up ↑l ↑j))))
    push_cast
    --> ⊢ (↑(up ↑j ↑l) * ↑(up ↑k ↑i) + ↑(up ↑l ↑j) * ↑(up ↑i ↑k)) / (2 * ↑anisotropy) = …
    linear_combination (-(1 / anisotropy : ℂ) / 4 * (up i k - up k i) * (up j l - up l j)) * Complex.I_mul_I

lemma bond_apply {L : ℕ} {x y : Fin L} (ne : y ≠ x) (ψ : (Fin L → Fin (twoS + 1)) → ℂ) (s : Fin L → Fin (twoS + 1)) :
    (bond x y *ᵥ ψ) s = ∑ k : Fin (twoS + 1), ∑ l : Fin (twoS + 1),
      (h (K - s x) (K - s y) (K - k) (K - l) : ℂ) * ψ (Function.update (Function.update s x k) y l) := by
  have z : ∀ (x : Fin L) ψ s, (spin 2 x *ᵥ ψ) s = ((s x).val - K / 2 : ℂ) * ψ s := fun x ψ s => by
    --> ne : y ≠ x✝  ⊢ (spin 2 x *ᵥ ψ) s = (↑↑(s x) - ↑K / 2) * ψ s
    have : spinMatrix 2 = Matrix.diagonal fun k => (k.val - twoS / 2 : ℂ) := rfl
    rw [spin_apply, this, K_eq]
    --> ⊢ ∑ k, Matrix.diagonal (fun k => ↑↑k - ↑twoS / 2) (s x) k * ψ (Function.update s x k) = (↑↑(s x) - ↑twoS / 2) * ψ s
    simp only [Matrix.diagonal_apply, ite_mul, zero_mul, sum_ite_eq, mem_univ, if_true, Function.update_eq_self]
  have t : ∀ a, (spin a x *ᵥ spin a y *ᵥ ψ) s =
      ∑ k, ∑ l, spinMatrix a (s x) k * spinMatrix a (s y) l * ψ (Function.update (Function.update s x k) y l) := fun a => by
    --> a : Fin 3
    --> ⊢ (spin a x *ᵥ spin a y *ᵥ ψ) s = ∑ k, ∑ l, spinMatrix a (s x) k * spinMatrix a (s y) l * …
    simp only [spin_apply, Function.update_of_ne ne, mul_sum, mul_assoc]
  simp only [bond, Matrix.add_mulVec, Matrix.sub_mulVec, Matrix.smul_mulVec, Matrix.one_mulVec, ← Matrix.mulVec_mulVec,
    Pi.add_apply, Pi.sub_apply, Pi.smul_apply, z, Complex.real_smul]
  --> ⊢ ↑((↑twoS / 2) ^ 2) * ψ s - (↑↑(s x) - ↑K / 2) * ((↑↑(s y) - ↑K / 2) * ψ s) - ↑(1 / anisotropy) * ((spin 0 x *ᵥ spin 0 y *ᵥ ψ) s + (spin 1 x *ᵥ spin 1 y *ᵥ ψ) s) + ↑(↑twoS / 2 * √(1 - 1 / anisotropy ^ 2)) * ((↑↑(s x) - ↑K / 2) * ψ s - (↑↑(s y) - ↑K / 2) * ψ s) = …
  rw [t, t]
  --> ⊢ … - ↑(1 / anisotropy) * (∑ k, ∑ l, spinMatrix 0 (s x) k * spinMatrix 0 (s y) l * … + ∑ k, ∑ l, spinMatrix 1 (s x) k * spinMatrix 1 (s y) l * ψ (Function.update (Function.update s x k) y l)) + ↑(↑twoS / 2 * √(1 - 1 / anisotropy ^ 2)) * ((↑↑(s x) - ↑K / 2) * ψ s - (↑↑(s y) - ↑K / 2) * ψ s) = ∑ k, ∑ l, ↑(h (K - ↑(s x)) (K - ↑(s y)) (K - ↑k) (K - ↑l)) * ψ (Function.update (Function.update s x k) y l)
  have d : ∀ a b c e f : ℂ, (a - b * (c + e)) * f = a * f - b * (c * f + e * f) := by intros; /-> a✝ b✝ c✝ e✝ f✝ : ℂ  ⊢ (a✝ - b✝ * (c✝ + e✝)) * f✝ = a✝ * f✝ - b✝ * (c✝ * f✝ + e✝ * f✝) -/ ring
  simp only [h_spin, d, sum_sub_distrib, ← mul_sum, sum_add_distrib, ite_mul, zero_mul, sum_ite_eq, mem_univ, if_true,
    Function.update_eq_self]
  --> ⊢ … = ((↑K / 2) ^ 2 - (↑↑(s x) - ↑K / 2) * (↑↑(s y) - ↑K / 2) + ↑K / 2 * ↑√(1 - 1 / anisotropy ^ 2) * (↑↑(s x) - ↑↑(s y))) * ψ s - 1 / ↑anisotropy * (∑ x_1, ∑ x_2, spinMatrix 0 (s x) x_1 * spinMatrix 0 (s y) x_2 * ψ (Function.update (Function.update s x x_1) y x_2) + ∑ x_1, ∑ x_2, spinMatrix 1 (s x) x_1 * spinMatrix 1 (s y) x_2 * ψ (Function.update (Function.update s x x_1) y x_2))
  rw [show ((twoS : ℕ) : ℝ) = (K : ℝ) by rw [K_eq]]
  --> ⊢ ↑((↑K / 2) ^ 2) * ψ s - … - … + ↑(↑K / 2 * √(1 - 1 / anisotropy ^ 2)) * … = …
  push_cast
  --> ⊢ (↑K / 2) ^ 2 * ψ s - … - 1 / ↑anisotropy * … + ↑K / 2 * ↑√(1 - 1 / anisotropy ^ 2) * … = …
  ring

lemma Ham_set (f : Vec) (w : List ℕ) : Ham f w = ∑ i ∈ range w.length, if i + 1 < w.length then
    ∑ a ∈ R, ∑ b ∈ R, h (w.getD i 0) (w.getD (i + 1) 0) a b * f ((w.set i a).set (i + 1) b) else 0 := by
  induction w generalizing f with
  --> ⊢ Ham f [] = ∑ i ∈ range [].length, if i + 1 < [].length then ∑ a ∈ R, ∑ b ∈ R, h ([].getD i 0) ([].getD (i + 1) 0) a b * f (([].set i a).set (i + 1) b) else 0
  | nil => rfl
  | cons s w ih =>
    --> s : ℕ
    --> ih : ∀ (f : Vec), Ham f w = ∑ i ∈ range w.length, if i + 1 < w.length then ∑ a ∈ R, ∑ b ∈ R, h (w.getD i 0) (w.getD (i + 1) 0) a b * f ((w.set i a).set (i + 1) b) else 0
    --> ⊢ Ham f (s :: w) = ∑ i ∈ range (s :: w).length, if i + 1 < (s :: w).length then ∑ a ∈ R, ∑ b ∈ R, h ((s :: w).getD i 0) ((s :: w).getD (i + 1) 0) a b * f (((s :: w).set i a).set (i + 1) b) else 0
    rw [Ham, ih, List.length_cons, sum_range_succ' _ w.length, add_comm]
    congr 1
    --> ⊢ (∑ i ∈ range w.length, if i + 1 < w.length then ∑ a ∈ R, ∑ b ∈ R, h (w.getD i 0) (w.getD (i + 1) 0) a b * f (s :: (w.set i a).set (i + 1) b) else 0) = ∑ k ∈ range w.length, if k + 1 + 1 < w.length + 1 then ∑ a ∈ R, ∑ b ∈ R, h ((s :: w).getD (k + 1) 0) ((s :: w).getD (k + 1 + 1) 0) a b * f (((s :: w).set (k + 1) a).set (k + 1 + 1) b) else 0
    · simp
    --> ⊢ hb f (s :: w) = if 0 + 1 < w.length + 1 then ∑ a ∈ R, ∑ b ∈ R, h ((s :: w).getD 0 0) ((s :: w).getD (0 + 1) 0) a b * f (((s :: w).set 0 a).set (0 + 1) b) else 0
    · cases w <;> simp [hb]

def enc {L : ℕ} (s : Fin L → Fin (twoS + 1)) : List ℕ := List.ofFn fun i => K - s i
def dec (L : ℕ) (w : List ℕ) : Fin L → Fin (twoS + 1) := fun i => ⟨K - w.getD i 0, by rw [K_eq]; /-> ⊢ twoS - w.getD (↑i) 0 < twoS + 1 -/ omega⟩

lemma enc_getD {L : ℕ} (s : Fin L → Fin (twoS + 1)) (i : Fin L) : (enc s).getD i 0 = K - s i := by simp [enc]
lemma dec_enc {L : ℕ} (s : Fin L → Fin (twoS + 1)) : dec L (enc s) = s := by
  ext i; have := fin_le (s i); simp only [dec, enc_getD]; /-> i : Fin L;  this : ↑(s i) ≤ K  ⊢ K - (K - ↑(s i)) = ↑(s i) -/ omega
lemma enc_mem {L : ℕ} (s : Fin L → Fin (twoS + 1)) : enc s ∈ words L := by
  simp [mem_words, enc]
lemma enc_dec {L : ℕ} {w : List ℕ} (hw : w ∈ words L) : enc (dec L w) = w := by
  obtain ⟨rfl, b⟩ := mem_words.1 hw
  --> b : ∀ s ∈ w, s < K + 1;  hw : w ∈ words w.length  ⊢ enc (dec w.length w) = w
  refine List.ext_getElem (by simp [enc]) fun i _ hi => ?_
  --> i : ℕ;  x✝ : i < (enc (dec w.length w)).length;  hi : i < w.length
  --> ⊢ (enc (dec w.length w))[i] = w[i]
  have := b _ (List.getElem_mem hi)
  --> this : w[i] < K + 1
  simp [enc, dec, hi]; /-> ⊢ K - (K - w[i]) = w[i] -/ omega
lemma enc_update {L : ℕ} (s : Fin L → Fin (twoS + 1)) (x : Fin L) (k : Fin (twoS + 1)) :
    enc (Function.update s x k) = (enc s).set x (K - k) := by
  refine List.ext_getElem (by simp [enc]) fun i _ hi => ?_
  --> i : ℕ;  x✝ : i < (enc (Function.update s x k)).length;  hi : i < ((enc s).set (↑x) (K - ↑k)).length
  --> ⊢ (enc (Function.update s x k))[i] = ((enc s).set (↑x) (K - ↑k))[i]
  simp only [enc, List.getElem_ofFn, List.getElem_set, Function.update_apply, Fin.ext_iff, eq_comm (a := i)]
  --> ⊢ K - ↑(if ↑x = i then k else s ⟨i, ⋯⟩) = if ↑x = i then K - ↑k else K - ↑(s ⟨i, ⋯⟩)
  split_ifs <;> rfl

lemma sum_flip (f : ℕ → ℝ) : ∑ a ∈ R, f a = ∑ a ∈ R, f (K - a) := (sum_range_reflect f (K + 1)).symm

lemma hamiltonian_apply {L : ℕ} (f : Vec) (s : Fin L → Fin (twoS + 1)) :
    (hamiltonian L *ᵥ fun t => (f (enc t) : ℂ)) s = Ham f (enc s) := by
  have fl : ∀ g : ℕ → ℝ, ∑ a ∈ R, g a = ∑ k : Fin (twoS + 1), g (K - k) := fun g => by
    --> g : ℕ → ℝ  ⊢ ∑ a ∈ R, g a = ∑ k, g (K - ↑k)
    rw [sum_flip, ← sum_range fun k => g (K - k), R, K_eq]
  rw [Ham_set, (mem_words.1 (enc_mem s)).1, sum_range, hamiltonian]
  --> ⊢ ((∑ x, ∑ y, if ↑y = ↑x + 1 then bond x y else 0) *ᵥ fun t => ↑(f (enc t))) s = ↑(∑ i, if ↑i + 1 < L then ∑ a ∈ R, ∑ b ∈ R, h ((enc s).getD (↑i) 0) ((enc s).getD (↑i + 1) 0) a b * f (((enc s).set (↑i) a).set (↑i + 1) b) else 0)
  simp only [Matrix.sum_mulVec, Finset.sum_apply]
  --> ⊢ ∑ x, ∑ c, ((if ↑c = ↑x + 1 then bond x c else 0) *ᵥ fun t => ↑(f (enc t))) s = …
  rw [Complex.ofReal_sum]
  --> ⊢ … = ∑ i, ↑(if ↑i + 1 < L then … else 0)
  refine sum_congr rfl fun x _ => ?_
  --> x : Fin L;  x✝ : x ∈ univ
  --> ⊢ … = ↑(if ↑x + 1 < L then ∑ a ∈ R, ∑ b ∈ R, h ((enc s).getD (↑x) 0) ((enc s).getD (↑x + 1) 0) a b * f (((enc s).set (↑x) a).set (↑x + 1) b) else 0)
  split_ifs with c
  --> c : ↑x + 1 < L  ⊢ … = ↑(∑ a ∈ R, …)
  · obtain ⟨y, hy⟩ : ∃ y : Fin L, y.val = x + 1 := ⟨⟨_, c⟩, rfl⟩
    rw [sum_eq_single_of_mem y (mem_univ _) fun z _ ne => by rw [if_neg fun e => ne (Fin.ext (by omega))]; /-> z : Fin L;  x✝ : z ∈ univ;  ne : z ≠ y  ⊢ (0 *ᵥ fun t => ↑(f (enc t))) s = 0 -/ simp,
      if_pos hy, bond_apply (fun e => by rw [e] at hy; omega), ← hy]
    --> ⊢ ∑ k, ∑ l, ↑(h (K - ↑(s x)) (K - ↑(s y)) (K - ↑k) (K - ↑l)) * ↑(f (enc (Function.update (Function.update s x k) y l))) = ↑(∑ a ∈ R, ∑ b ∈ R, h ((enc s).getD (↑x) 0) ((enc s).getD (↑y) 0) a b * f (((enc s).set (↑x) a).set (↑y) b))
    simp only [fl, enc_getD, enc_update, Complex.ofReal_sum, Complex.ofReal_mul]
  --> c : ¬↑x + 1 < L  ⊢ ∑ c, ((if ↑c = ↑x + 1 then bond x c else 0) *ᵥ fun t => ↑(f (enc t))) s = ↑0
  · rw [Complex.ofReal_zero]
    --> ⊢ ∑ c, ((if ↑c = ↑x + 1 then bond x c else 0) *ᵥ fun t => ↑(f (enc t))) s = 0
    exact sum_eq_zero fun y _ => by rw [if_neg (by omega)]; /-> y : Fin L;  x✝ : y ∈ univ  ⊢ (0 *ᵥ fun t => ↑(f (enc t))) s = 0 -/ simp

lemma eig_to {L Q : ℕ} {E : ℝ} (e : Eig L Q E) : ∃ ψ, ψ ≠ 0 ∧ hamiltonian L *ᵥ ψ = E • ψ := by
  obtain ⟨f, -, ⟨w, hw, h0⟩, e⟩ := e
  --> f : Vec;  e : ∀ w ∈ words L, Ham f w = E * f w;  w : List ℕ;  hw : w ∈ words L;  h0 : f w ≠ 0
  refine ⟨fun t => (f (enc t) : ℂ), fun c => h0 ?_, ?_⟩
  --> c : (fun t => ↑(f (enc t))) = 0  ⊢ f w = 0
  · simpa [enc_dec hw] using congrFun c (dec L w)
  --> ⊢ (hamiltonian L *ᵥ fun t => ↑(f (enc t))) = E • fun t => ↑(f (enc t))
  · ext s; rw [hamiltonian_apply, e _ (enc_mem s)]; /-> s : Fin L → Fin (twoS + 1)  ⊢ ↑(E * f (enc s)) = (E • fun t => ↑(f (enc t))) s -/ simp

lemma eig_from {L : ℕ} {E : ℝ} {ψ : (Fin L → Fin (twoS + 1)) → ℂ} (h0 : ψ ≠ 0) (e : hamiltonian L *ᵥ ψ = E • ψ) :
    ∃ Q, Eig L Q E := by
  obtain ⟨f, g, rfl⟩ : ∃ f g : Vec, ψ = (fun t => (f (enc t) : ℂ)) + Complex.I • fun t => (g (enc t) : ℂ) :=
    ⟨fun w => (ψ (dec L w)).re, fun w => (ψ (dec L w)).im, by funext t; /-> t : Fin L → Fin (twoS + 1)  ⊢ ψ t = ((fun t => ↑((fun w => (ψ (dec L w)).re) (enc t))) + Complex.I • fun t => ↑((fun w => (ψ (dec L w)).im) (enc t))) t -/ apply Complex.ext <;> simp [dec_enc]⟩
  have k : ∀ w ∈ words L, Ham f w = E * f w ∧ Ham g w = E * g w := fun w hw => by
    --> w : List ℕ;  hw : w ∈ words L  ⊢ Ham f w = E * f w ∧ Ham g w = E * g w
    have := congrFun e (dec L w)
    --> this : (hamiltonian L *ᵥ ((fun t => ↑(f (enc t))) + Complex.I • fun t => ↑(g (enc t)))) (dec L w) = (E • ((fun t => ↑(f (enc t))) + Complex.I • fun t => ↑(g (enc t)))) (dec L w)
    simp only [Matrix.mulVec_add, Matrix.mulVec_smul, Pi.add_apply, Pi.smul_apply, hamiltonian_apply, enc_dec hw] at this
    --> this : ↑(Ham f w) + Complex.I • ↑(Ham g w) = E • (↑(f w) + Complex.I • ↑(g w))
    simpa [Complex.ext_iff] using this
  obtain ⟨s, hs⟩ := Function.ne_iff.1 h0
  --> s : Fin L → Fin (twoS + 1)
  --> hs : ((fun t => ↑(f (enc t))) + Complex.I • fun t => ↑(g (enc t))) s ≠ 0 s
  by_cases c : f (enc s) = 0
  --> c : f (enc s) = 0
  · exact ⟨_, eig_of (f := g) (enc_mem s) (fun d => hs (by simp [c, d])) fun w hw => (k w hw).2⟩
  --> c : ¬f (enc s) = 0
  · exact ⟨_, eig_of (enc_mem s) c fun w hw => (k w hw).1⟩

end
end XXZ

/-! ## Moments of the energy in a state that joins two half chains

The left half is described by its mirror image, with particles and holes exchanged. -/
namespace XXZ
open Finset
noncomputable section

def glue : List ℕ → List ℕ → List ℕ
  | [], w => w
  | s :: v, w => glue v ((K - s) :: w)

lemma glue_mem {a b : ℕ} {v w : List ℕ} (hv : v ∈ words a) (hw : w ∈ words b) :
    glue v w ∈ words (a + b) ∧ (glue v w).sum + v.sum = K * a + w.sum := by
  induction a generalizing b v w with
  --> hv : v ∈ words 0  ⊢ glue v w ∈ words (0 + b) ∧ (glue v w).sum + v.sum = K * 0 + w.sum
  | zero => rw [mem_words_zero.1 hv]; /-> ⊢ glue [] w ∈ words (0 + b) ∧ (glue [] w).sum + [].sum = K * 0 + w.sum -/ simpa [glue]
  | succ a ih =>
    --> ih : ∀ {b : ℕ} {v w : List ℕ}, v ∈ words a → w ∈ words b → glue v w ∈ words (a + b) ∧ (glue v w).sum + v.sum = K * a + w.sum
    --> hv : v ∈ words (a + 1)  ⊢ glue v w ∈ words (a + 1 + b) ∧ (glue v w).sum + v.sum = K * (a + 1) + w.sum
    obtain ⟨s, v, ⟨hs, hv'⟩, rfl⟩ := mem_words_succ.1 hv
    --> s : ℕ;  hs : s < K + 1;  hv' : v ∈ words a;  hv : s :: v ∈ words (a + 1)
    --> ⊢ glue (s :: v) w ∈ words (a + 1 + b) ∧ (glue (s :: v) w).sum + (s :: v).sum = K * (a + 1) + w.sum
    obtain ⟨i1, i2⟩ := ih hv' (cons_mem.2 ⟨show K - s < K + 1 by omega, hw⟩)
    --> i1 : glue v ((K - s) :: w) ∈ words (a + (b + 1))
    --> i2 : (glue v ((K - s) :: w)).sum + v.sum = K * a + ((K - s) :: w).sum
    refine ⟨by rwa [show a + 1 + b = a + (b + 1) by omega], ?_⟩
    --> ⊢ (glue (s :: v) w).sum + (s :: v).sum = K * (a + 1) + w.sum
    simp only [glue, List.sum_cons, mul_add] at *; /-> i2 : (glue v ((K - s) :: w)).sum + v.sum = K * a + (K - s + w.sum)  ⊢ (glue v ((K - s) :: w)).sum + (s + v.sum) = K * a + K * 1 + w.sum -/ omega

lemma glue_surj {a b : ℕ} {x : List ℕ} (hx : x ∈ words (a + b)) : ∃ v ∈ words a, ∃ w ∈ words b, glue v w = x := by
  induction a generalizing b with
  --> hx : x ∈ words (0 + b)  ⊢ ∃ v ∈ words 0, ∃ w ∈ words b, glue v w = x
  | zero => exact ⟨[], mem_words_zero.2 rfl, x, by simpa using hx, rfl⟩
  | succ a ih =>
    --> ih : ∀ {b : ℕ}, x ∈ words (a + b) → ∃ v ∈ words a, ∃ w ∈ words b, glue v w = x
    --> hx : x ∈ words (a + 1 + b)  ⊢ ∃ v ∈ words (a + 1), ∃ w ∈ words b, glue v w = x
    obtain ⟨v, hv, w, hw, rfl⟩ := ih (b := b + 1) (by rwa [show a + (b + 1) = a + 1 + b by omega])
    --> v : List ℕ;  hv : v ∈ words a;  w : List ℕ;  hw : w ∈ words (b + 1)
    --> ih : ∀ {b : ℕ}, glue v w ∈ words (a + b) → ∃ v_1 ∈ words a, ∃ w_1 ∈ words b, glue v_1 w_1 = glue v w
    --> hx : glue v w ∈ words (a + 1 + b)  ⊢ ∃ v_1 ∈ words (a + 1), ∃ w_1 ∈ words b, glue v_1 w_1 = glue v w
    obtain ⟨s, w, ⟨hs, hw'⟩, rfl⟩ := mem_words_succ.1 hw
    --> s : ℕ;  hs : s < K + 1;  hw' : w ∈ words b;  hw : s :: w ∈ words (b + 1)
    --> ih : ∀ {b : ℕ}, glue v (s :: w) ∈ words (a + b) → ∃ v_1 ∈ words a, ∃ w_1 ∈ words b, glue v_1 w_1 = glue v (s :: w)
    --> hx : glue v (s :: w) ∈ words (a + 1 + b)
    --> ⊢ ∃ v_1 ∈ words (a + 1), ∃ w_1 ∈ words b, glue v_1 w_1 = glue v (s :: w)
    exact ⟨(K - s) :: v, cons_mem.2 ⟨by omega, hv⟩, w, hw', by rw [glue, show K - (K - s) = s by omega]⟩

lemma sum_glue (a b : ℕ) (f : Vec) : ∑ x ∈ words (a + b), f x = ∑ v ∈ words a, ∑ w ∈ words b, f (glue v w) := by
  induction a generalizing b with
  --> ⊢ ∑ x ∈ words (0 + b), f x = ∑ v ∈ words 0, ∑ w ∈ words b, f (glue v w)
  | zero => simp [words, glue]
  | succ a ih =>
    --> ih : ∀ (b : ℕ), ∑ x ∈ words (a + b), f x = ∑ v ∈ words a, ∑ w ∈ words b, f (glue v w)
    --> ⊢ ∑ x ∈ words (a + 1 + b), f x = ∑ v ∈ words (a + 1), ∑ w ∈ words b, f (glue v w)
    rw [show a + 1 + b = a + (b + 1) by omega, ih]
    --> ⊢ ∑ v ∈ words a, ∑ w ∈ words (b + 1), f (glue v w) = ∑ v ∈ words (a + 1), ∑ w ∈ words b, f (glue v w)
    simp only [sum_words, glue]
    --> ⊢ ∑ x ∈ words a, ∑ s ∈ R, ∑ w ∈ words b, f (glue x (s :: w)) = ∑ s ∈ R, ∑ w ∈ words a, ∑ w_1 ∈ words b, f (glue w ((K - s) :: w_1))
    rw [sum_comm, sum_flip]

lemma exists_glue (a : ℕ) (Φ : List ℕ → Vec) : ∃ f : Vec, ∀ v ∈ words a, ∀ w, f (glue v w) = Φ v w := by
  induction a generalizing Φ with
  --> ⊢ ∃ f, ∀ v ∈ words 0, ∀ (w : List ℕ), f (glue v w) = Φ v w
  | zero => exact ⟨Φ [], fun v hv w => by rw [mem_words_zero.1 hv]; /-> v : List ℕ;  hv : v ∈ words 0;  w : List ℕ  ⊢ Φ [] (glue [] w) = Φ [] w -/ rfl⟩
  | succ a ih =>
    --> ih : ∀ (Φ : List ℕ → Vec), ∃ f, ∀ v ∈ words a, ∀ (w : List ℕ), f (glue v w) = Φ v w
    --> ⊢ ∃ f, ∀ v ∈ words (a + 1), ∀ (w : List ℕ), f (glue v w) = Φ v w
    obtain ⟨f, hf⟩ := ih fun v w => Φ ((K - w.headI) :: v) w.tail
    --> f : Vec;  hf : ∀ v ∈ words a, ∀ (w : List ℕ), f (glue v w) = Φ ((K - w.headI) :: v) w.tail
    refine ⟨f, fun v hv w => ?_⟩
    --> v : List ℕ;  hv : v ∈ words (a + 1);  w : List ℕ
    obtain ⟨s, v, ⟨hs, hv'⟩, rfl⟩ := mem_words_succ.1 hv
    --> s : ℕ;  hs : s < K + 1;  hv' : v ∈ words a;  hv : s :: v ∈ words (a + 1)
    --> ⊢ f (glue (s :: v) w) = Φ (s :: v) w
    rw [glue, hf v hv']; /-> ⊢ Φ ((K - ((K - s) :: w).headI) :: v) ((K - s) :: w).tail = Φ (s :: v) w -/ simp [show K - (K - s) = s by omega]

lemma Ham_glue {a : ℕ} {v : List ℕ} (hv : v ∈ words a) {s : ℕ} (hs : s < K + 1) (f : Vec) (w : List ℕ) :
    Ham f (glue (s :: v) w) = Ham (fun x => f (glue x w)) (s :: v) + Ham (fun x => f (glue v x)) ((K - s) :: w) := by
  induction a generalizing s v w with
  --> hv : v ∈ words 0
  | zero => rw [mem_words_zero.1 hv]; simp only [glue]; /-> ⊢ Ham f ((K - s) :: w) = Ham (fun x => f (glue x w)) [s] + Ham (fun x => f x) ((K - s) :: w) -/ rw [show Ham _ [s] = 0 by simp [Ham, hb], zero_add]
  | succ a ih =>
    --> ih : ∀ {v : List ℕ}, v ∈ words a → ∀ {s : ℕ}, s < K + 1 → ∀ (w : List ℕ), Ham f (glue (s :: v) w) = Ham (fun x => f (glue x w)) (s :: v) + Ham (fun x => f (glue v x)) ((K - s) :: w)
    --> hv : v ∈ words (a + 1)
    obtain ⟨t, v, ⟨ht, hv'⟩, rfl⟩ := mem_words_succ.1 hv
    --> t : ℕ;  ht : t < K + 1;  hv' : v ∈ words a;  hv : t :: v ∈ words (a + 1)
    --> ⊢ Ham f (glue (s :: t :: v) w) = Ham (fun x => f (glue x w)) (s :: t :: v) + Ham (fun x => f (glue (t :: v) x)) ((K - s) :: w)
    have : hb (fun x => f (glue v x)) ((K - t) :: (K - s) :: w) = hb (fun x => f (glue x w)) (s :: t :: v) := by
      simp only [hb, glue]
      --> ⊢ ∑ x ∈ R, ∑ x_1 ∈ R, h (K - t) (K - s) x x_1 * f (glue v (x :: x_1 :: w)) = ∑ a ∈ R, ∑ b ∈ R, h s t a b * f (glue v ((K - b) :: (K - a) :: w))
      rw [sum_comm, sum_flip]
      --> ⊢ ∑ a ∈ R, ∑ x ∈ R, h (K - t) (K - s) x (K - a) * f (glue v (x :: (K - a) :: w)) = …
      refine sum_congr rfl fun x hx => ?_
      --> x : ℕ;  hx : x ∈ R
      --> ⊢ ∑ x_1 ∈ R, h (K - t) (K - s) x_1 (K - x) * f (glue v (x_1 :: (K - x) :: w)) = ∑ b ∈ R, h s t x b * f (glue v ((K - b) :: (K - x) :: w))
      rw [sum_flip]
      --> ⊢ ∑ a ∈ R, h (K - t) (K - s) (K - a) (K - x) * f (glue v ((K - a) :: (K - x) :: w)) = …
      exact sum_congr rfl fun y hy => by rw [h_mir (by omega) (by omega) (le_K hx) (le_K hy)]
    rw [glue, ih hv' ht]
    --> ⊢ Ham (fun x => f (glue x ((K - s) :: w))) (t :: v) + Ham (fun x => f (glue v x)) ((K - t) :: (K - s) :: w) = …
    simp only [Ham, this, glue]; ring

lemma Eig.mirror {n Q : ℕ} {E : ℝ} (e : Eig (n + 1) Q E) : ∃ Q', Q + Q' = K * (n + 1) ∧ Eig (n + 1) Q' E := by
  obtain ⟨f, hf, ⟨x, hx, h0⟩, e⟩ := e
  --> f : Vec;  hf : Sec (n + 1) Q f;  e : ∀ w ∈ words (n + 1), Ham f w = E * f w;  x : List ℕ
  --> hx : x ∈ words (n + 1);  h0 : f x ≠ 0
  have q : x.sum = Q := by by_contra c; /-> c : ¬x.sum = Q  ⊢ False -/ exact h0 (hf x hx c)
  obtain ⟨v, hv, w, hw, rfl⟩ := glue_surj (a := n + 1) (b := 0) hx
  --> v : List ℕ;  hv : v ∈ words (n + 1);  w : List ℕ;  hw : w ∈ words 0;  hx : glue v w ∈ words (n + 1)
  --> h0 : f (glue v w) ≠ 0;  q : (glue v w).sum = Q
  obtain rfl := mem_words_zero.1 hw
  --> hw : [] ∈ words 0;  hx : glue v [] ∈ words (n + 1);  h0 : f (glue v []) ≠ 0;  q : (glue v []).sum = Q
  refine ⟨v.sum, by simpa [q] using (glue_mem hv hw).2, eig_of (f := fun x => f (glue x [])) hv h0 fun y hy => ?_⟩
  --> y : List ℕ;  hy : y ∈ words (n + 1)  ⊢ Ham (fun x => f (glue x [])) y = E * f (glue y [])
  rw [← e _ (glue_mem hy hw).1]
  --> ⊢ Ham (fun x => f (glue x [])) y = Ham f (glue y [])
  obtain ⟨s, y, ⟨hs, hy'⟩, rfl⟩ := mem_words_succ.1 hy
  --> s : ℕ;  hs : s < K + 1;  hy' : y ∈ words n;  hy : s :: y ∈ words (n + 1)
  --> ⊢ Ham (fun x => f (glue x [])) (s :: y) = Ham f (glue (s :: y) [])
  rw [Ham_glue hy' hs, show Ham _ [K - s] = 0 by simp [Ham, hb], add_zero]

/-- The powers of the bond between the two halves. -/
def hp : ℕ → ℕ → ℕ → ℕ → ℕ → ℝ
  | 0, s, t, a, b => if t = b then if s = a then 1 else 0 else 0
  | 1, s, t, a, b => h (K - s) t (K - a) b
  | _, s, t, a, b => ∑ x ∈ R, ∑ y ∈ R, h (K - x) y (K - s) t * h (K - x) y (K - a) b

abbrev near (k s t : ℕ) : Prop := s ≤ t + k ∧ t ≤ s + k

lemma hp_zero {j s t a b : ℕ} (hs : s ≤ K) (ha : a ≤ K) (e : ¬(near j s a ∧ near j t b)) : hp j s t a b = 0 := by
  unfold near at e
  --> e : ¬((s ≤ a + j ∧ a ≤ s + j) ∧ t ≤ b + j ∧ b ≤ t + j)
  match j with
  --> e : ¬((s ≤ a + 0 ∧ a ≤ s + 0) ∧ t ≤ b + 0 ∧ b ≤ t + 0)  ⊢ hp 0 s t a b = 0
  | 0 => simp only [hp]; /-> ⊢ (if t = b then if s = a then 1 else 0 else 0) = 0 -/ split_ifs <;> first | omega | rfl
  --> e : ¬((s ≤ a + 1 ∧ a ≤ s + 1) ∧ t ≤ b + 1 ∧ b ≤ t + 1)  ⊢ hp 1 s t a b = 0
  | 1 => exact h_zero (by omega)
  | j + 2 =>
    --> e : ¬((s ≤ a + (j + 2) ∧ a ≤ s + (j + 2)) ∧ t ≤ b + (j + 2) ∧ b ≤ t + (j + 2))
    --> ⊢ hp (j + 2) s t a b = 0
    refine sum_eq_zero fun x _ => sum_eq_zero fun y _ => ?_
    --> x : ℕ;  x✝¹ : x ∈ R;  y : ℕ;  x✝ : y ∈ R  ⊢ h (K - x) y (K - s) t * h (K - x) y (K - a) b = 0
    by_cases c : K - x + y = K - s + t ∧ K - x ≤ K - s + 1 ∧ K - s ≤ K - x + 1
    --> c : K - x + y = K - s + t ∧ K - x ≤ K - s + 1 ∧ K - s ≤ K - x + 1
    · exact mul_eq_zero_of_right _ (h_zero (by omega))
    --> c : ¬(K - x + y = K - s + t ∧ K - x ≤ K - s + 1 ∧ K - s ≤ K - x + 1)
    · exact mul_eq_zero_of_left (h_zero c) _

/-- The matrix element of the `k`th power of the Hamiltonian. -/
def Mom (n : ℕ) : ℕ → Vec → Vec → ℝ
  | 0, f, g => ip n f g
  | 1, f, g => ip n f (Ham g)
  | _, f, g => ip n (Ham f) (Ham g)

lemma Mom_comm (n k : ℕ) (f g : Vec) : Mom n k f g = Mom n k g f :=
  match k with
  | 0 => ip_comm _ _ _
  | 1 => Ham_symm _ _ _
  | _ + 2 => ip_comm _ _ _

lemma Mom_sum {ι : Type} (n k : ℕ) (S : Finset ι) (c : ι → ℝ) (f : ι → Vec) (g : Vec) :
    Mom n k (fun w => ∑ i ∈ S, c i * f i w) g = ∑ i ∈ S, c i * Mom n k (f i) g := by
  match k with
  --> ⊢ Mom n 0 (fun w => ∑ i ∈ S, c i * f i w) g = ∑ i ∈ S, c i * Mom n 0 (f i) g
  | 0 => exact ip_sum _ _ _ _ _
  --> ⊢ Mom n 1 (fun w => ∑ i ∈ S, c i * f i w) g = ∑ i ∈ S, c i * Mom n 1 (f i) g
  | 1 => exact ip_sum _ _ _ _ _
  | _ + 2 =>
    --> ⊢ Mom n (n✝ + 2) (fun w => ∑ i ∈ S, c i * f i w) g = ∑ i ∈ S, c i * Mom n (n✝ + 2) (f i) g
    refine Eq.trans ?_ (ip_sum n S c (fun i => Ham (f i)) (Ham g))
    --> ⊢ Mom n (n✝ + 2) (fun w => ∑ i ∈ S, c i * f i w) g = ip n (fun w => ∑ i ∈ S, c i * Ham (f i) w) (Ham g)
    simp only [Mom, ip, Ham_sum, Ham_mul]

lemma Mom_congr {n : ℕ} {f f' : Vec} (e : ∀ w ∈ words n, f w = f' w) (k : ℕ) (g : Vec) : Mom n k f g = Mom n k f' g :=
  match k with
  | 0 => sum_congr rfl fun w hw => by rw [e w hw]
  | 1 => sum_congr rfl fun w hw => by rw [e w hw]
  | _ + 2 => sum_congr rfl fun w hw => by rw [Ham_congr hw fun v hv _ => e v hv]

def Gr (n : ℕ) (f g : Vec) (s t : ℕ) : ℝ := ip n (fun w => f (s :: w)) fun w => g (t :: w)
def tr (g : ℕ → ℕ → ℝ) : ℝ := ∑ s ∈ R, g s s
def con (j : ℕ) (g g' : ℕ → ℕ → ℝ) : ℝ := ∑ s ∈ R, ∑ a ∈ R, g s a * ∑ t ∈ R, ∑ b ∈ R, g' t b * hp j s t a b

lemma con_zero (g g' : ℕ → ℕ → ℝ) : con 0 g g' = tr g * tr g' := by
  simp only [con, tr, sum_mul]
  --> ⊢ ∑ s ∈ R, ∑ a ∈ R, g s a * ∑ t ∈ R, ∑ b ∈ R, g' t b * hp 0 s t a b = ∑ i ∈ R, g i i * ∑ s ∈ R, g' s s
  refine sum_congr rfl fun s hs => ?_
  --> s : ℕ;  hs : s ∈ R
  --> ⊢ ∑ a ∈ R, g s a * ∑ t ∈ R, ∑ b ∈ R, g' t b * hp 0 s t a b = g s s * ∑ s ∈ R, g' s s
  rw [sum_eq_single_of_mem s hs fun a _ ne => by simp [hp, ne.symm]]
  --> ⊢ g s s * ∑ t ∈ R, ∑ b ∈ R, g' t b * hp 0 s t s b = g s s * ∑ s ∈ R, g' s s
  congr 1
  --> ⊢ ∑ t ∈ R, ∑ b ∈ R, g' t b * hp 0 s t s b = ∑ s ∈ R, g' s s
  exact sum_congr rfl fun t ht => by simp only [hp, if_true, mul_ite, mul_one, mul_zero, sum_ite_eq, ht]

lemma con_congr {j : ℕ} {g g' G G' : ℕ → ℕ → ℝ} (e : ∀ s ∈ R, ∀ t ∈ R, near j s t → g s t = G s t)
    (e' : ∀ s ∈ R, ∀ t ∈ R, near j s t → g' s t = G' s t) : con j g g' = con j G G' := by
  simp only [con, mul_sum]
  --> ⊢ ∑ x ∈ R, ∑ x_1 ∈ R, ∑ x_2 ∈ R, ∑ i ∈ R, g x x_1 * (g' x_2 i * hp j x x_2 x_1 i) = ∑ x ∈ R, ∑ x_1 ∈ R, ∑ x_2 ∈ R, ∑ i ∈ R, G x x_1 * (G' x_2 i * hp j x x_2 x_1 i)
  refine sum_congr rfl fun s hs => sum_congr rfl fun a ha => sum_congr rfl fun t ht => sum_congr rfl fun b hb => ?_
  --> s : ℕ;  hs : s ∈ R;  a : ℕ;  ha : a ∈ R;  t : ℕ;  ht : t ∈ R;  b : ℕ;  hb : b ∈ R
  --> ⊢ g s a * (g' t b * hp j s t a b) = G s a * (G' t b * hp j s t a b)
  by_cases c : near j s a ∧ near j t b
  --> c : near j s a ∧ near j t b
  · rw [e s hs a ha c.1, e' t ht b hb c.2]
  --> c : ¬(near j s a ∧ near j t b)
  · simp [hp_zero (le_K hs) (le_K ha) c]

/-- `g` has all that the rest of the chain needs to know about the pair `f`, `f'`. -/
structure Agree (n : ℕ) (f f' : Vec) (g : ℕ → ℕ → ℕ → ℝ) : Prop where
  zero : ∀ s ∈ R, ∀ t ∈ R, near 2 s t → g 0 s t = Gr n f f' s t
  one : ∀ s ∈ R, ∀ t ∈ R, near 1 s t → g 1 s t = Gr n f (Ham f') s t
  two : tr (g 2) = Mom (n + 1) 2 f f'

lemma tr_Gr (n : ℕ) (f g : Vec) : tr (Gr n f g) = ip (n + 1) f g := (ip_succ _ _ _).symm

lemma Agree.mom {n : ℕ} {f f' : Vec} {g : ℕ → ℕ → ℕ → ℝ} (A : Agree n f f' g) (k : ℕ) (hk : k < 3 := by omega) :
    tr (g k) = Mom (n + 1) k f f' := by
  interval_cases k
  --> hk : 0 < 3  ⊢ tr (g 0) = Mom (n + 1) 0 f f'
  · exact (sum_congr rfl fun s hs => A.zero s hs s hs (by simp [near])).trans (tr_Gr _ _ _)
  --> hk : 1 < 3  ⊢ tr (g 1) = Mom (n + 1) 1 f f'
  · exact (sum_congr rfl fun s hs => A.one s hs s hs (by simp [near])).trans (tr_Gr _ _ _)
  --> hk : 2 < 3  ⊢ tr (g 2) = Mom (n + 1) 2 f f'
  · exact A.two

def JF (y y' u u' : ℕ → ℕ → ℕ → ℝ) : ℕ → ℝ
  | 0 => tr (y 0) * tr (u 0)
  | 1 => tr (y 1) * tr (u 0) + tr (y 0) * tr (u 1) + con 1 (y 0) (u 0)
  | _ => tr (y 2) * tr (u 0) + tr (y 0) * tr (u 2) + 2 * (tr (y 1) * tr (u 1)) + con 2 (y 0) (u 0) +
      (con 1 (y 1) (u 0) + con 1 (y 0) (u 1)) + (con 1 (y' 1) (u' 0) + con 1 (y' 0) (u' 1))

def term (j : ℕ) (y u : Vec) (p : ℕ × ℕ) (x : List ℕ × List ℕ) : ℝ :=
  ∑ q ∈ R ×ˢ R, hp j p.1 p.2 q.1 q.2 * (y (q.1 :: x.1) * u (q.2 :: x.2))

lemma term_zero (y u : Vec) {s t : ℕ} (hs : s ∈ R) (ht : t ∈ R) (v w : List ℕ) :
    term 0 y u (s, t) (v, w) = y (s :: v) * u (t :: w) := by
  simp only [term, sum_product, hp, ite_mul, zero_mul, sum_ite_eq, hs, ht, if_true, one_mul]

lemma term_term (a b i j : ℕ) (hi : i < 2) (hj : j < 2) (y u y' u' : Vec) :
    ∑ p ∈ R ×ˢ R, ∑ x ∈ words a ×ˢ words b, term i y u p x * term j y' u' p x = con (i + j) (Gr a y y') (Gr b u u') := by
  have m : ∀ s ∈ R, ∀ t ∈ R, ∀ c ∈ R, ∀ e ∈ R, ∑ p ∈ R ×ˢ R, hp i p.1 p.2 s t * hp j p.1 p.2 c e = hp (i + j) s t c e := by
    intro s hs t ht c hc e he
    --> s : ℕ;  hs : s ∈ R;  t : ℕ;  ht : t ∈ R;  c : ℕ;  hc : c ∈ R;  e : ℕ;  he : e ∈ R
    interval_cases i <;> interval_cases j
    --> hi hj : 0 < 2  ⊢ ∑ p ∈ R ×ˢ R, hp 0 p.1 p.2 s t * hp 0 p.1 p.2 c e = hp (0 + 0) s t c e
    · simp only [sum_product, hp, ite_mul, zero_mul, sum_ite_eq', hs, ht, if_true, one_mul, add_zero]
    --> hi : 0 < 2;  hj : 1 < 2  ⊢ ∑ p ∈ R ×ˢ R, hp 0 p.1 p.2 s t * hp 1 p.1 p.2 c e = hp (0 + 1) s t c e
    · simp only [sum_product, hp, ite_mul, zero_mul, sum_ite_eq', hs, ht, if_true, one_mul, zero_add]
    --> hi : 1 < 2;  hj : 0 < 2  ⊢ ∑ p ∈ R ×ˢ R, hp 1 p.1 p.2 s t * hp 0 p.1 p.2 c e = hp (1 + 0) s t c e
    · simp only [sum_product, hp, mul_ite, mul_zero, sum_ite_eq', hc, he, if_true, mul_one, add_zero]; /-> ⊢ h (K - c) e (K - s) t = h (K - s) t (K - c) e -/ exact h_symm _ _ _ _
    --> hi hj : 1 < 2  ⊢ ∑ p ∈ R ×ˢ R, hp 1 p.1 p.2 s t * hp 1 p.1 p.2 c e = hp (1 + 1) s t c e
    · rw [sum_product]; /-> ⊢ ∑ x ∈ R, ∑ y ∈ R, hp 1 (x, y).1 (x, y).2 s t * hp 1 (x, y).1 (x, y).2 c e = hp (1 + 1) s t c e -/ rfl
  simp only [term, sum_mul_sum]
  --> ⊢ ∑ x ∈ R ×ˢ R, ∑ x_1 ∈ words a ×ˢ words b, ∑ i_1 ∈ R ×ˢ R, ∑ j_1 ∈ R ×ˢ R, hp i x.1 x.2 i_1.1 i_1.2 * (y (i_1.1 :: x_1.1) * u (i_1.2 :: x_1.2)) * (hp j x.1 x.2 j_1.1 j_1.2 * (y' (j_1.1 :: x_1.1) * u' (j_1.2 :: x_1.2))) = con (i + j) (Gr a y y') (Gr b u u')
  rw [sum_comm4, sum_product, con]
  --> ⊢ ∑ x ∈ R, ∑ y_1 ∈ R, ∑ d ∈ R ×ˢ R, ∑ a_1 ∈ R ×ˢ R, ∑ b ∈ words a ×ˢ words b, hp i a_1.1 a_1.2 (x, y_1).1 (x, y_1).2 * (y ((x, y_1).1 :: b.1) * u ((x, y_1).2 :: b.2)) * (hp j a_1.1 a_1.2 d.1 d.2 * (y' (d.1 :: b.1) * u' (d.2 :: b.2))) = ∑ s ∈ R, ∑ a_1 ∈ R, Gr a y y' s a_1 * ∑ t ∈ R, ∑ b_1 ∈ R, Gr b u u' t b_1 * hp (i + j) s t a_1 b_1
  refine sum_congr rfl fun s hs => ?_
  --> s : ℕ;  hs : s ∈ R
  --> ⊢ ∑ y_1 ∈ R, ∑ d ∈ R ×ˢ R, ∑ a_1 ∈ R ×ˢ R, ∑ b ∈ words a ×ˢ words b, hp i a_1.1 a_1.2 (s, y_1).1 (s, y_1).2 * (y ((s, y_1).1 :: b.1) * u ((s, y_1).2 :: b.2)) * … = …
  simp only [mul_sum]
  --> ⊢ ∑ x ∈ R, ∑ x_1 ∈ R ×ˢ R, ∑ x_2 ∈ R ×ˢ R, ∑ x_3 ∈ words a ×ˢ words b, hp i x_2.1 x_2.2 s x * (y (s :: x_3.1) * u (x :: x_3.2)) * (hp j x_2.1 x_2.2 x_1.1 x_1.2 * (y' (x_1.1 :: x_3.1) * u' (x_1.2 :: x_3.2))) = ∑ x ∈ R, ∑ x_1 ∈ R, ∑ i_1 ∈ R, Gr a y y' s x * (Gr b u u' x_1 i_1 * hp (i + j) s x_1 x i_1)
  rw [sum_comm (s := R) (t := R)]
  --> ⊢ … = ∑ y_1 ∈ R, ∑ x ∈ R, ∑ i_1 ∈ R, Gr a y y' s x * (Gr b u u' y_1 i_1 * hp (i + j) s y_1 x i_1)
  refine sum_congr rfl fun t ht => ?_
  --> t : ℕ;  ht : t ∈ R
  --> ⊢ ∑ x ∈ R ×ˢ R, ∑ x_1 ∈ R ×ˢ R, ∑ x_2 ∈ words a ×ˢ words b, hp i x_1.1 x_1.2 s t * (y (s :: x_2.1) * u (t :: x_2.2)) * (hp j x_1.1 x_1.2 x.1 x.2 * (y' (x.1 :: x_2.1) * u' (x.2 :: x_2.2))) = ∑ x ∈ R, ∑ i_1 ∈ R, Gr a y y' s x * (Gr b u u' t i_1 * hp (i + j) s t x i_1)
  rw [sum_product]
  --> ⊢ ∑ x ∈ R, ∑ y_1 ∈ R, ∑ x_1 ∈ R ×ˢ R, ∑ x_2 ∈ words a ×ˢ words b, … * (hp j x_1.1 x_1.2 (x, y_1).1 (x, y_1).2 * (y' ((x, y_1).1 :: x_2.1) * u' ((x, y_1).2 :: x_2.2))) = …
  refine sum_congr rfl fun c hc => sum_congr rfl fun e he => ?_
  --> c : ℕ;  hc : c ∈ R;  e : ℕ;  he : e ∈ R
  --> ⊢ ∑ x ∈ R ×ˢ R, ∑ x_1 ∈ words a ×ˢ words b, hp i x.1 x.2 s t * (y (s :: x_1.1) * u (t :: x_1.2)) * (hp j x.1 x.2 (c, e).1 (c, e).2 * (y' ((c, e).1 :: x_1.1) * u' ((c, e).2 :: x_1.2))) = Gr a y y' s c * (Gr b u u' t e * hp (i + j) s t c e)
  rw [← m s hs t ht c hc e he, ← mul_assoc, mul_sum]
  --> ⊢ … = ∑ i_1 ∈ R ×ˢ R, Gr a y y' s c * Gr b u u' t e * (hp i i_1.1 i_1.2 s t * hp j i_1.1 i_1.2 c e)
  refine sum_congr rfl fun p _ => ?_
  --> p : ℕ × ℕ;  x✝ : p ∈ R ×ˢ R
  --> ⊢ ∑ x ∈ words a ×ˢ words b, hp i p.1 p.2 s t * (y (s :: x.1) * u (t :: x.2)) * (hp j p.1 p.2 (c, e).1 (c, e).2 * (y' ((c, e).1 :: x.1) * u' ((c, e).2 :: x.2))) = Gr a y y' s c * Gr b u u' t e * (hp i p.1 p.2 s t * hp j p.1 p.2 c e)
  rw [Gr, Gr, ip, ip, sum_mul_sum, sum_product]
  --> ⊢ ∑ x ∈ words a, ∑ y_1 ∈ words b, hp i p.1 p.2 s t * (y (s :: (x, y_1).1) * u (t :: (x, y_1).2)) * (hp j p.1 p.2 (c, e).1 (c, e).2 * (y' ((c, e).1 :: (x, y_1).1) * u' ((c, e).2 :: (x, y_1).2))) = (∑ i ∈ words a, ∑ j ∈ words b, y (s :: i) * y' (c :: i) * (u (t :: j) * u' (e :: j))) * …
  simp only [sum_mul]
  --> ⊢ ∑ x ∈ words a, ∑ x_1 ∈ words b, hp i p.1 p.2 s t * (y (s :: x) * u (t :: x_1)) * (hp j p.1 p.2 c e * (y' (c :: x) * u' (e :: x_1))) = ∑ x ∈ words a, ∑ i_1 ∈ words b, y (s :: x) * y' (c :: x) * (u (t :: i_1) * u' (e :: i_1)) * …
  exact sum_congr rfl fun _ _ => sum_congr rfl fun _ _ => by ring

def IsProd (a b : ℕ) (f y u : Vec) : Prop := ∀ v ∈ words (a + 1), ∀ w, f (glue v w) = y v * u w

lemma IsProd.terms {a b : ℕ} {f y u : Vec} (P : IsProd a b f y u) {p : ℕ × ℕ} (hp' : p ∈ R ×ˢ R)
    {x : List ℕ × List ℕ} (hx : x ∈ words a ×ˢ words b) :
    f (glue (p.1 :: x.1) (p.2 :: x.2)) = term 0 y u p x ∧
    Ham f (glue (p.1 :: x.1) (p.2 :: x.2)) = term 0 (Ham y) u p x + term 1 y u p x + term 0 y (Ham u) p x := by
  obtain ⟨s, t⟩ := p
  --> s t : ℕ;  hp' : (s, t) ∈ R ×ˢ R
  --> ⊢ f (glue ((s, t).1 :: x.1) ((s, t).2 :: x.2)) = term 0 y u (s, t) x ∧ Ham f (glue ((s, t).1 :: x.1) ((s, t).2 :: x.2)) = term 0 (Ham y) u (s, t) x + term 1 y u (s, t) x + term 0 y (Ham u) (s, t) x
  obtain ⟨v, w⟩ := x
  --> v w : List ℕ;  hx : (v, w) ∈ words a ×ˢ words b
  --> ⊢ f (glue ((s, t).1 :: (v, w).1) ((s, t).2 :: (v, w).2)) = term 0 y u (s, t) (v, w) ∧ Ham f (glue ((s, t).1 :: (v, w).1) ((s, t).2 :: (v, w).2)) = term 0 (Ham y) u (s, t) (v, w) + term 1 y u (s, t) (v, w) + term 0 y (Ham u) (s, t) (v, w)
  obtain ⟨hs, ht⟩ := mem_product.1 hp'
  --> hs : (s, t).1 ∈ R;  ht : (s, t).2 ∈ R
  obtain ⟨hv, hw⟩ := mem_product.1 hx
  --> hv : (v, w).1 ∈ words a;  hw : (v, w).2 ∈ words b
  have m : ∀ s ∈ R, s :: v ∈ words (a + 1) := fun s hs => cons_mem.2 ⟨mem_range.1 hs, hv⟩
  simp only [term_zero _ _ hs ht]
  --> ⊢ f (glue (s :: v) (t :: w)) = y (s :: v) * u (t :: w) ∧ Ham f (glue (s :: v) (t :: w)) = Ham y (s :: v) * u (t :: w) + term 1 y u (s, t) (v, w) + y (s :: v) * Ham u (t :: w)
  refine ⟨P _ (m s hs) _, ?_⟩
  --> ⊢ Ham f (glue (s :: v) (t :: w)) = Ham y (s :: v) * u (t :: w) + term 1 y u (s, t) (v, w) + y (s :: v) * Ham u (t :: w)
  rw [Ham_glue hv (mem_range.1 hs), add_assoc]
  --> ⊢ Ham (fun x => f (glue x (t :: w))) ((s, t).1 :: (v, w).1) + Ham (fun x => f (glue (v, w).1 x)) ((K - (s, t).1) :: t :: w) = Ham y (s :: v) * u (t :: w) + (term 1 y u (s, t) (v, w) + y (s :: v) * Ham u (t :: w))
  congr 1
  --> ⊢ Ham (fun x => f (glue x (t :: w))) ((s, t).1 :: (v, w).1) = Ham y (s :: v) * u (t :: w)
  · rw [Ham_congr (m s hs) (g := fun x => u (t :: w) * y x) fun x hx _ => by rw [P x hx, mul_comm], Ham_mul, mul_comm]
  --> ⊢ … = term 1 y u (s, t) (v, w) + y (s :: v) * Ham u (t :: w)
  rw [Ham]
  --> ⊢ hb (fun x => f (glue (v, w).1 x)) ((K - (s, t).1) :: t :: w) + Ham (fun v_1 => f (glue (v, w).1 ((K - (s, t).1) :: v_1))) (t :: w) = …
  congr 1
  --> ⊢ hb (fun x => f (glue (v, w).1 x)) ((K - (s, t).1) :: t :: w) = term 1 y u (s, t) (v, w)
  · rw [hb, sum_flip, term, sum_product]
    --> ⊢ ∑ a ∈ R, ∑ b ∈ R, h (K - (s, t).1) t (K - a) b * f (glue (v, w).1 ((K - a) :: b :: w)) = ∑ x ∈ R, ∑ y_1 ∈ R, hp 1 (s, t).1 (s, t).2 (x, y_1).1 (x, y_1).2 * (y ((x, y_1).1 :: (v, w).1) * u ((x, y_1).2 :: (v, w).2))
    exact sum_congr rfl fun c hc => sum_congr rfl fun e _ => by rw [← P _ (m c hc)]; /-> c : ℕ;  hc : c ∈ R;  e : ℕ;  x✝ : e ∈ R  ⊢ h (K - (s, t).1) t (K - c) e * f (glue (v, w).1 ((K - c) :: e :: w)) = hp 1 (s, t).1 (s, t).2 (c, e).1 (c, e).2 * f (glue (c :: v) ((c, e).2 :: (v, w).2)) -/ rfl
  --> ⊢ Ham (fun v_1 => f (glue (v, w).1 ((K - (s, t).1) :: v_1))) (t :: w) = y (s :: v) * Ham u (t :: w)
  · rw [← Ham_mul]; congr 1; ext x; /-> x : List ℕ  ⊢ f (glue (v, w).1 ((K - (s, t).1) :: x)) = y (s :: v) * u x -/ exact P _ (m s hs) x

lemma ip_glue (a b : ℕ) (f g : Vec) : ip (a + 1 + (b + 1)) f g = ∑ p ∈ R ×ˢ R, ∑ x ∈ words a ×ˢ words b,
    f (glue (p.1 :: x.1) (p.2 :: x.2)) * g (glue (p.1 :: x.1) (p.2 :: x.2)) := by
  rw [ip, sum_glue]
  --> ⊢ ∑ v ∈ words (a + 1), ∑ w ∈ words (b + 1), f (glue v w) * g (glue v w) = …
  simp only [sum_words, sum_product]
  --> ⊢ ∑ s ∈ R, ∑ w ∈ words a, ∑ s_1 ∈ R, ∑ w_1 ∈ words b, f (glue (s :: w) (s_1 :: w_1)) * g (glue (s :: w) (s_1 :: w_1)) = ∑ x ∈ R, ∑ x_1 ∈ R, ∑ x_2 ∈ words a, ∑ x_3 ∈ words b, f (glue (x :: x_2) (x_1 :: x_3)) * g (glue (x :: x_2) (x_1 :: x_3))
  exact sum_congr rfl fun _ _ => sum_comm

lemma join_prod {a b : ℕ} {f y u f' y' u' : Vec} (P : IsProd a b f y u) (P' : IsProd a b f' y' u')
    {gy gy' gu gu' : ℕ → ℕ → ℕ → ℝ} (Y : Agree a y y' gy) (Y' : Agree a y' y gy') (U : Agree b u u' gu)
    (U' : Agree b u' u gu') (k : ℕ) : Mom (a + 1 + (b + 1)) k f f' = JF gy gy' gu gu' k := by
  have w : ∀ {n f f' g}, Agree n f f' g → ∀ s ∈ R, ∀ t ∈ R, near 1 s t → g 0 s t = Gr n f f' s t :=
    fun A s hs t ht c => A.zero s hs t ht (by unfold near at *; /-> A : Agree n✝ f✝ f'✝ g✝;  s : ℕ;  hs : s ∈ R;  t : ℕ;  ht : t ∈ R;  c : s ≤ t + 1 ∧ t ≤ s + 1  ⊢ s ≤ t + 2 ∧ t ≤ s + 2 -/ omega)
  have t00 := term_term a b 0 0 (by omega) (by omega)
  --> t00 : ∀ (y u y' u' : Vec), ∑ p ∈ R ×ˢ R, ∑ x ∈ words a ×ˢ words b, term 0 y u p x * term 0 y' u' p x = con (0 + 0) (Gr a y y') (Gr b u u')
  have t01 := term_term a b 0 1 (by omega) (by omega)
  --> t01 : ∀ (y u y' u' : Vec), ∑ p ∈ R ×ˢ R, ∑ x ∈ words a ×ˢ words b, term 0 y u p x * term 1 y' u' p x = con (0 + 1) (Gr a y y') (Gr b u u')
  have t10 := term_term a b 1 0 (by omega) (by omega)
  --> t10 : ∀ (y u y' u' : Vec), ∑ p ∈ R ×ˢ R, ∑ x ∈ words a ×ˢ words b, term 1 y u p x * term 0 y' u' p x = con (1 + 0) (Gr a y y') (Gr b u u')
  have t11 := term_term a b 1 1 (by omega) (by omega)
  --> t11 : ∀ (y u y' u' : Vec), ∑ p ∈ R ×ˢ R, ∑ x ∈ words a ×ˢ words b, term 1 y u p x * term 1 y' u' p x = con (1 + 1) (Gr a y y') (Gr b u u')
  simp only [add_zero, zero_add, con_zero, tr_Gr] at t00 t01 t10 t11
  --> t00 : ∀ (y u y' u' : Vec), … = ip (a + 1) y y' * ip (b + 1) u u'
  --> t01 : ∀ (y u y' u' : Vec), … = con 1 (Gr a y y') (Gr b u u')
  --> t10 : ∀ (y u y' u' : Vec), … = con 1 (Gr a y y') (Gr b u u')
  match k with
  | 0 =>
    --> ⊢ Mom (a + 1 + (b + 1)) 0 f f' = JF gy gy' gu gu' 0
    rw [Mom, ip_glue, sum_congr rfl fun p hp => sum_congr rfl fun x hx => by rw [(P.terms hp hx).1, (P'.terms hp hx).1],
      t00, JF, Y.mom 0, U.mom 0]; /-> ⊢ ip (a + 1) y y' * ip (b + 1) u u' = Mom (a + 1) 0 y y' * Mom (b + 1) 0 u u' -/ rfl
  | 1 =>
    --> ⊢ Mom (a + 1 + (b + 1)) 1 f f' = JF gy gy' gu gu' 1
    rw [Mom, ip_glue, sum_congr rfl fun p hp => sum_congr rfl fun x hx => by rw [(P.terms hp hx).1, (P'.terms hp hx).2]]
    --> ⊢ ∑ p ∈ R ×ˢ R, ∑ x ∈ words a ×ˢ words b, term 0 y u p x * (term 0 (Ham y') u' p x + term 1 y' u' p x + term 0 y' (Ham u') p x) = JF gy gy' gu gu' 1
    simp only [mul_add, sum_add_distrib, t00, t01, JF, Y.mom 0, U.mom 0, Y.mom 1, U.mom 1, Mom, con_congr (w Y) (w U)]
    --> ⊢ ip (a + 1) y (Ham y') * ip (b + 1) u u' + con 1 (Gr a y y') (Gr b u u') + ip (a + 1) y y' * ip (b + 1) u (Ham u') = ip (a + 1) y (Ham y') * ip (b + 1) u u' + ip (a + 1) y y' * ip (b + 1) u (Ham u') + con 1 (Gr a y y') (Gr b u u')
    ring
  | _ + 2 =>
    --> ⊢ Mom (a + 1 + (b + 1)) (n✝ + 2) f f' = JF gy gy' gu gu' (n✝ + 2)
    simp only [Mom, JF]
    --> ⊢ ip (a + 1 + (b + 1)) (Ham f) (Ham f') = tr (gy 2) * tr (gu 0) + tr (gy 0) * tr (gu 2) + 2 * (tr (gy 1) * tr (gu 1)) + con 2 (gy 0) (gu 0) + (con 1 (gy 1) (gu 0) + con 1 (gy 0) (gu 1)) + (con 1 (gy' 1) (gu' 0) + con 1 (gy' 0) (gu' 1))
    rw [ip_glue, sum_congr rfl fun p hp => sum_congr rfl fun x hx => by rw [(P.terms hp hx).2, (P'.terms hp hx).2]]
    --> ⊢ ∑ p ∈ R ×ˢ R, ∑ x ∈ words a ×ˢ words b, (term 0 (Ham y) u p x + term 1 y u p x + term 0 y (Ham u) p x) * (term 0 (Ham y') u' p x + term 1 y' u' p x + term 0 y' (Ham u') p x) = …
    simp only [mul_add, add_mul, sum_add_distrib, mul_comm (term 0 _ _ _ _) (term 1 _ _ _ _), t00, t10, t11,
      Y.mom 0, U.mom 0, Y.mom 1, U.mom 1, Y.mom 2, U.mom 2, Mom, con_congr Y.zero U.zero, con_congr Y.one (w U),
      con_congr (w Y) U.one, con_congr Y'.one (w U'), con_congr (w Y') U'.one]
    rw [ip_comm _ (Ham y) y', ip_comm _ (Ham u) u', Ham_symm _ y' y, Ham_symm _ u' u]
    ring

abbrev Data := ℕ → ℕ → ℕ → ℕ → ℕ → ℝ
def Fits (n D : ℕ) (u : ℕ → Vec) (g : Data) : Prop := ∀ i < D, ∀ j < D, Agree n (u i) (u j) (g i j)
def joined (D : ℕ) (c : ℕ → ℝ) (gy gu : Data) (k : ℕ) : ℝ :=
  ∑ i ∈ range D, ∑ j ∈ range D, c i * c j * JF (gy i j) (gy j i) (gu i j) (gu j i) k

lemma join_sum {a b D : ℕ} {f : Vec} {y u : ℕ → Vec} {c : ℕ → ℝ} {gy gu : Data} (Y : Fits a D y gy) (U : Fits b D u gu)
    (e : ∀ v ∈ words (a + 1), ∀ w, f (glue v w) = ∑ i ∈ range D, c i * (y i v * u i w)) (k : ℕ) :
    Mom (a + 1 + (b + 1)) k f f = joined D c gy gu k := by
  choose p hp using fun i => exists_glue (a + 1) fun v w => y i v * u i w
  --> p : ℕ → Vec;  hp : ∀ (i : ℕ), ∀ v ∈ words (a + 1), ∀ (w : List ℕ), p i (glue v w) = y i v * u i w
  have : ∀ x ∈ words (a + 1 + (b + 1)), f x = ∑ i ∈ range D, c i * p i x := fun x hx => by
    --> x : List ℕ;  hx : x ∈ words (a + 1 + (b + 1))  ⊢ f x = ∑ i ∈ range D, c i * p i x
    obtain ⟨v, hv, w, -, rfl⟩ := glue_surj hx
    --> v : List ℕ;  hv : v ∈ words (a + 1);  w : List ℕ;  hx : glue v w ∈ words (a + 1 + (b + 1))
    --> ⊢ f (glue v w) = ∑ i ∈ range D, c i * p i (glue v w)
    simp only [e v hv, hp _ v hv]
  rw [Mom_congr this, Mom_sum]
  --> ⊢ ∑ i ∈ range D, c i * Mom (a + 1 + (b + 1)) k (p i) f = joined D c gy gu k
  refine sum_congr rfl fun i hi => ?_
  --> i : ℕ;  hi : i ∈ range D
  --> ⊢ c i * Mom (a + 1 + (b + 1)) k (p i) f = ∑ j ∈ range D, c i * c j * JF (gy i j) (gy j i) (gu i j) (gu j i) k
  rw [Mom_comm, Mom_congr this, Mom_sum, mul_sum]
  --> ⊢ ∑ i_1 ∈ range D, c i * (c i_1 * Mom (a + 1 + (b + 1)) k (p i_1) (p i)) = …
  refine sum_congr rfl fun j hj => ?_
  --> j : ℕ;  hj : j ∈ range D
  --> ⊢ c i * (c j * Mom (a + 1 + (b + 1)) k (p j) (p i)) = c i * c j * JF (gy i j) (gy j i) (gu i j) (gu j i) k
  rw [mem_range] at hi hj
  --> hi : i < D;  hj : j < D
  rw [Mom_comm, join_prod (hp i) (hp j) (Y i hi j hj) (Y j hj i hi) (U i hi j hj) (U j hj i hi), mul_assoc]

/-! ### Adding one site -/

def site (s : ℕ) (u : Vec) : Vec
  | [] => 0
  | t :: w => (if t = s then 1 else 0) * u w

def piece (j s a : ℕ) (g : ℕ → ℕ → ℝ) : ℝ := ∑ t ∈ R, ∑ b ∈ R, g t b * hp j (K - s) t (K - a) b

def EF (g g' : ℕ → ℕ → ℕ → ℝ) (k s a : ℕ) : ℝ :=
  (if s = a then tr (g k) else 0) + (if k = 0 then 0 else piece k s a (g 0)) +
    (if k = 2 then piece 1 s a (g 1) + piece 1 a s (g' 1) else 0)

def unit (s a : ℕ) : ℕ → ℕ → ℕ → ℝ := fun k x y => if k = 0 then if y = a then if x = s then 1 else 0 else 0 else 0

lemma unit_tr {s : ℕ} (hs : s ∈ R) (a k : ℕ) : tr (unit s a k) = if k = 0 then if s = a then 1 else 0 else 0 := by
  rw [tr, sum_eq_single_of_mem s hs fun x _ ne => by simp [unit, ne]]; /-> ⊢ unit s a k s s = if k = 0 then if s = a then 1 else 0 else 0 -/ simp [unit]

lemma Mom_ext {n : ℕ} {u u' : Vec} {g g' : ℕ → ℕ → ℕ → ℝ} (U : Agree n u u' g) (U' : Agree n u' u g')
    {k s a : ℕ} (hk : k < 3) (hs : s ≤ K) (ha : a ≤ K) : Mom (n + 1 + 1) k (site s u) (site a u') = EF g g' k s a := by
  have m : ∀ s, K - s ∈ R := fun s => mem_range.2 (by omega)
  have P : ∀ s ≤ K, ∀ u, IsProd 0 n (site s u) (site (K - s) fun _ => 1) u := fun s hs u v hv w => by
    --> U : Agree n u✝ u' g;  U' : Agree n u' u✝ g';  hs✝ : s✝ ≤ K;  v : List ℕ;  hv : v ∈ words (0 + 1)
    --> w : List ℕ  ⊢ site s u (glue v w) = site (K - s) (fun x => 1) v * u w
    obtain ⟨x, v, ⟨hx, hv'⟩, rfl⟩ := mem_words_succ.1 hv
    --> x : ℕ;  hx : x < K + 1;  hv' : v ∈ words 0;  hv : x :: v ∈ words (0 + 1)
    --> ⊢ site s u (glue (x :: v) w) = site (K - s) (fun x => 1) (x :: v) * u w
    obtain rfl := mem_words_zero.1 hv'
    --> hv' : [] ∈ words 0;  hv : [x] ∈ words (0 + 1)
    --> ⊢ site s u (glue [x] w) = site (K - s) (fun x => 1) [x] * u w
    simp [site, glue, show K - x = s ↔ x = K - s by omega]
  --> P : ∀ s ≤ K, ∀ (u : Vec), IsProd 0 n (site s u) (site (K - s) fun x => 1) u
  have Y : ∀ s a, Agree 0 (site s fun _ => 1) (site a fun _ => 1) (unit s a) := fun s a =>
    ⟨fun _ _ _ _ _ => by simp [unit, Gr, ip, words, site], fun _ _ _ _ _ => by simp [unit, Gr, ip, words, Ham, hb],
      by simp only [Mom, ip, sum_words]; /-> hs : s✝ ≤ K;  ha : a✝ ≤ K  ⊢ tr (unit s a 2) = ∑ s_1 ∈ R, ∑ w ∈ words 0, Ham (site s fun x => 1) (s_1 :: w) * Ham (site a fun x => 1) (s_1 :: w) -/ simp [tr, unit, words, Ham, hb]⟩
  --> Y : ∀ (s a : ℕ), Agree 0 (site s fun x => 1) (site a fun x => 1) (unit s a)
  have c : ∀ j s a k g, con j (unit (K - s) (K - a) k) g = if k = 0 then piece j s a g else 0 := fun j s a k g => by
    --> U : Agree n u u' g✝;  hk : k✝ < 3;  hs : s✝ ≤ K;  ha : a✝ ≤ K;  j : ℕ;  g : ℕ → ℕ → ℝ
    --> ⊢ con j (unit (K - s) (K - a) k) g = if k = 0 then piece j s a g else 0
    by_cases e : k = 0
    --> e : k = 0
    · simp only [con, unit, e, if_true, ite_mul, zero_mul, one_mul, sum_ite_eq', m, piece]
    --> e : ¬k = 0
    · simp [con, unit, e]
  rw [show n + 1 + 1 = 0 + 1 + (n + 1) by omega, join_prod (P s hs u) (P a ha u') (Y _ _) (Y _ _) U U']
  --> ⊢ JF (unit (K - s) (K - a)) (unit (K - a) (K - s)) g g' k = EF g g' k s a
  interval_cases k <;> simp [JF, EF, c, unit_tr (m _), show K - s = K - a ↔ s = a by omega, add_assoc]

lemma EF_zero (g g' : ℕ → ℕ → ℕ → ℝ) {k s a : ℕ} (hs : s ≤ K) (ha : a ≤ K) (e : ¬near k s a) : EF g g' k s a = 0 := by
  have p : ∀ j s a g, s ≤ K → a ≤ K → ¬near j s a → piece j s a g = 0 := fun j s a g hs ha e =>
    sum_eq_zero fun _ _ => sum_eq_zero fun _ _ =>
      mul_eq_zero_of_right _ (hp_zero (by omega) (by omega) (by unfold near at *; /-> hs✝ : s✝ ≤ K;  ha✝ : a✝ ≤ K;  e✝ : ¬(s✝ ≤ a✝ + k ∧ a✝ ≤ s✝ + k);  j : ℕ;  g : ℕ → ℕ → ℝ;  e : ¬(s ≤ a + j ∧ a ≤ s + j);  x✝² : x✝³ ∈ R;  x✝ : x✝¹ ∈ R  ⊢ ¬((K - s ≤ K - a + j ∧ K - a ≤ K - s + j) ∧ x✝³ ≤ x✝¹ + j ∧ x✝¹ ≤ x✝³ + j) -/ omega))
  rw [EF, p k s a _ hs ha e]
  --> ⊢ (((if s = a then tr (g k) else 0) + if k = 0 then 0 else 0) + if k = 2 then piece 1 s a (g 1) + piece 1 a s (g' 1) else 0) = 0
  unfold near at e p
  --> e : ¬(s ≤ a + k ∧ a ≤ s + k)
  --> p : ∀ (j s a : ℕ) (g : ℕ → ℕ → ℝ), s ≤ K → a ≤ K → ¬(s ≤ a + j ∧ a ≤ s + j) → piece j s a g = 0
  rw [if_neg (by omega)]
  --> ⊢ ((0 + if k = 0 then 0 else 0) + if k = 2 then piece 1 s a (g 1) + piece 1 a s (g' 1) else 0) = 0
  by_cases c : k = 2
  --> c : k = 2
  · rw [p 1 s a _ hs ha (by omega), p 1 a s _ ha hs (by omega)]; /-> ⊢ ((0 + if k = 0 then 0 else 0) + if k = 2 then 0 + 0 else 0) = 0 -/ simp
  --> c : ¬k = 2
  · simp [c]

lemma ip_ext (n : ℕ) {s : ℕ} (hs : s ∈ R) (u f : Vec) : ip (n + 1) (site s u) f = ip n u fun w => f (s :: w) := by
  rw [ip_succ, sum_eq_single_of_mem s hs fun x _ ne => by simp [ip, site, ne]]; /-> ⊢ (ip n (fun w => site s u (s :: w)) fun w => f (s :: w)) = ip n u fun w => f (s :: w) -/ simp [site]

lemma agree_of {n : ℕ} {f f' : Vec} {g : ℕ → ℕ → ℕ → ℝ}
    (e : ∀ k < 3, ∀ s ∈ R, ∀ t ∈ R, near (2 - k) s t → g k s t = Mom (n + 1) k (site t fun w => f (s :: w)) f') :
    Agree n f f' g := by
  refine ⟨fun s hs t ht c => (e 0 (by omega) s hs t ht c).trans (ip_ext n ht _ _),
    fun s hs t ht c => (e 1 (by omega) s hs t ht c).trans (ip_ext n ht _ _), ?_⟩
  --> ⊢ tr (g 2) = Mom (n + 1) 2 f f'
  rw [Mom_congr (f' := fun w => ∑ s ∈ R, 1 * site s (fun v => f (s :: v)) w), Mom_sum]
  --> ⊢ tr (g 2) = ∑ i ∈ R, 1 * Mom (n + 1) 2 (site i fun v => f (i :: v)) f'
  · exact sum_congr rfl fun s hs => by rw [one_mul, e 2 (by omega) s hs s hs (by simp [near])]
  --> ⊢ ∀ w ∈ words (n + 1), f w = ∑ s ∈ R, 1 * site s (fun v => f (s :: v)) w
  · intro w hw
    --> w : List ℕ;  hw : w ∈ words (n + 1)
    obtain ⟨s, v, ⟨hs, -⟩, rfl⟩ := mem_words_succ.1 hw
    --> s : ℕ;  v : List ℕ;  hs : s < K + 1;  hw : s :: v ∈ words (n + 1)
    --> ⊢ f (s :: v) = ∑ s_1 ∈ R, 1 * site s_1 (fun v => f (s_1 :: v)) (s :: v)
    simp only [site, List.headI_cons, List.tail_cons, ite_mul, one_mul, zero_mul, sum_ite_eq, mem_range, hs, if_true]

lemma Mom_sec {n Q' : ℕ} {f g : Vec} (hf : ∀ w ∈ words n, w.sum = Q' → f w = 0) (hg : Sec n Q' g) (k : ℕ) : Mom n k f g = 0 := by
  have z : ∀ g, Sec n Q' g → ip n f g = 0 := fun g hg => sum_eq_zero fun w hw => by
    --> hg✝ : Sec n Q' g✝;  w : List ℕ;  hw : w ∈ words n  ⊢ f w * g w = 0
    by_cases c : w.sum = Q'
    --> c : w.sum = Q'
    · simp [hf w hw c]
    --> c : ¬w.sum = Q'
    · simp [hg w hw c]
  match k with
  --> ⊢ Mom n 0 f g = 0
  | 0 => exact z _ hg
  --> ⊢ Mom n 1 f g = 0
  | 1 => exact z _ hg.ham
  --> ⊢ Mom n (n✝ + 2) f g = 0
  | _ + 2 => simp only [Mom]; rw [ip_comm, Ham_symm]; /-> ⊢ ip n f (Ham (Ham g)) = 0 -/ exact z _ hg.ham.ham

end
end XXZ

/-! ## The tail of a half chain, which holds at most one magnon -/
namespace XXZ
open Finset
noncomputable section

def vac : Vec
  | [] => 1
  | s :: w => (if s = 0 then 1 else 0) * vac w
def wave : (ℕ → ℝ) → Vec
  | _, [] => 0
  | f, s :: w => (if s = 1 then f 0 else 0) * vac w + (if s = 0 then 1 else 0) * wave (fun x => f (x + 1)) w

/-- The Hamiltonian of one magnon on `m` sites. -/
def jac (m : ℕ) (f : ℕ → ℝ) (x : ℕ) : ℝ :=
  (if x + 1 < m then (1 - pp) * K * f x - K / (2 * anisotropy) * f (x + 1) else 0) +
    (if x = 0 then 0 else pp * K * f x - K / (2 * anisotropy) * f (x - 1))

lemma zero_mem : 0 ∈ R := by simp
lemma one_mem : 1 ∈ R := mem_range.2 (by have := K_pos; /-> this : 0 < K  ⊢ 1 < K + 1 -/ omega)

lemma h_00 (s t : ℕ) : h s t 0 0 = 0 := by
  by_cases c : s = 0 ∧ t = 0
  --> c : s = 0 ∧ t = 0
  · simp [h, up, c.1, c.2]
  --> c : ¬(s = 0 ∧ t = 0)
  · exact h_zero (by omega)

lemma h_one (s t : ℕ) (x y : ℝ) : h s t 1 0 * x + h s t 0 1 * y =
    (if s = 1 ∧ t = 0 then (1 - pp) * K * x - K / (2 * anisotropy) * y else 0) +
    (if s = 0 ∧ t = 1 then pp * K * y - K / (2 * anisotropy) * x else 0) := by
  by_cases c : s = 1 ∧ t = 0
  --> c : s = 1 ∧ t = 0
  · simp [h, up, c.1, c.2]; /-> ⊢ (1 - pp) * ↑K * x + -(↑K / (2 * anisotropy) * y) = (1 - pp) * ↑K * x - ↑K / (2 * anisotropy) * y -/ ring
  --> c : ¬(s = 1 ∧ t = 0)
  by_cases d : s = 0 ∧ t = 1
  --> d : s = 0 ∧ t = 1
  · simp [h, up, d.1, d.2]; /-> ⊢ -(↑K / (2 * anisotropy) * x) + pp * ↑K * y = pp * ↑K * y - ↑K / (2 * anisotropy) * x -/ ring
  --> d : ¬(s = 0 ∧ t = 1)
  · rw [h_zero (by omega), h_zero (by omega)]; /-> ⊢ 0 * x + 0 * y = … -/ simp [c, d]

lemma Ham_vac (w : List ℕ) : Ham vac w = 0 := by
  induction w with
  --> ⊢ Ham vac [] = 0
  | nil => rfl
  | cons s w ih =>
    --> s : ℕ;  ih : Ham vac w = 0  ⊢ Ham vac (s :: w) = 0
    simp only [Ham, vac, Ham_mul, ih]
    --> ⊢ hb vac (s :: w) + (if s = 0 then 1 else 0) * 0 = 0
    cases w <;> simp [hb, vac, h_00]

lemma wave_add (f g : ℕ → ℝ) (w : List ℕ) : wave (fun x => f x + g x) w = wave f w + wave g w := by
  induction w generalizing f g with
  --> ⊢ wave (fun x => f x + g x) [] = wave f [] + wave g []
  | nil => simp [wave]
  --> s : ℕ;  ih : ∀ (f g : ℕ → ℝ), wave (fun x => f x + g x) w = wave f w + wave g w
  --> ⊢ wave (fun x => f x + g x) (s :: w) = wave f (s :: w) + wave g (s :: w)
  | cons s w ih => simp only [wave, ih]; /-> ⊢ (if s = 1 then f 0 + g 0 else 0) * vac w + (if s = 0 then 1 else 0) * (wave (fun x => f (x + 1)) w + wave (fun x => g (x + 1)) w) = (if s = 1 then f 0 else 0) * vac w + (if s = 0 then 1 else 0) * wave (fun x => f (x + 1)) w + ((if s = 1 then g 0 else 0) * vac w + (if s = 0 then 1 else 0) * wave (fun x => g (x + 1)) w) -/ split_ifs <;> ring

lemma Ham_wave (f : ℕ → ℝ) (w : List ℕ) : Ham (wave f) w = wave (jac w.length f) w := by
  induction w generalizing f with
  --> ⊢ Ham (wave f) [] = wave (jac [].length f) []
  | nil => rfl
  | cons s w ih =>
    --> s : ℕ;  ih : ∀ (f : ℕ → ℝ), Ham (wave f) w = wave (jac w.length f) w
    --> ⊢ Ham (wave f) (s :: w) = wave (jac (s :: w).length f) (s :: w)
    rw [Ham]
    --> ⊢ hb (wave f) (s :: w) + Ham (fun v => wave f (s :: v)) w = wave (jac (s :: w).length f) (s :: w)
    conv_lhs => arg 2; simp only [wave, Ham_lin, Ham_mul, Ham_vac, ih]
    --> ⊢ hb (wave f) (s :: w) + ((if s = 1 then f 0 else 0) * 0 + (if s = 0 then 1 else 0) * wave (jac w.length fun x => f (x + 1)) w) = …
    cases w with
    --> ih : ∀ (f : ℕ → ℝ), Ham (wave f) [] = wave (jac [].length f) []
    --> ⊢ hb (wave f) [s] + ((if s = 1 then f 0 else 0) * 0 + (if s = 0 then 1 else 0) * wave (jac [].length fun x => f (x + 1)) []) = wave (jac [s].length f) [s]
    | nil => simp [hb, wave, jac]
    | cons t w =>
      --> t : ℕ;  ih : ∀ (f : ℕ → ℝ), Ham (wave f) (t :: w) = wave (jac (t :: w).length f) (t :: w)
      --> ⊢ hb (wave f) (s :: t :: w) + ((if s = 1 then f 0 else 0) * 0 + (if s = 0 then 1 else 0) * wave (jac (t :: w).length fun x => f (x + 1)) (t :: w)) = wave (jac (s :: t :: w).length f) (s :: t :: w)
      have e : ∀ a b, h s t a b * wave f (a :: b :: w) = (if b = 0 then if a = 1 then h s t a b * f 0 * vac w else 0 else 0) +
          (if b = 1 then if a = 0 then h s t a b * f 1 * vac w else 0 else 0) := fun a b => by
        --> a b : ℕ
        --> ⊢ h s t a b * wave f (a :: b :: w) = (if b = 0 then if a = 1 then h s t a b * f 0 * vac w else 0 else 0) + if b = 1 then if a = 0 then h s t a b * f 1 * vac w else 0 else 0
        rcases a with _ | _ | a <;> rcases b with _ | _ | b <;> simp [wave, vac, h_00, mul_assoc]
      have j : (fun x => jac (w.length + 1) (fun x => f (x + 1)) (x + 1)) = fun x => jac (w.length + 1 + 1) f (x + 1 + 1) := by
        ext x; /-> x : ℕ  ⊢ jac (w.length + 1) (fun x => f (x + 1)) (x + 1) = jac (w.length + 1 + 1) f (x + 1 + 1) -/ simp [jac]
      simp only [hb, e, sum_add_distrib, sum_ite_eq', zero_mem, one_mem, if_true]
      --> ⊢ h s t 1 0 * f 0 * vac w + h s t 0 1 * f 1 * vac w + … = …
      rw [← add_mul, h_one]
      --> ⊢ ((if s = 1 ∧ t = 0 then (1 - pp) * ↑K * f 0 - ↑K / (2 * anisotropy) * f 1 else 0) + if s = 0 ∧ t = 1 then pp * ↑K * f 1 - ↑K / (2 * anisotropy) * f 0 else 0) * vac w + … = …
      simp only [wave, List.length_cons, j]
      generalize wave _ w = z
      --> z : ℝ
      --> ⊢ … + ((if s = 1 then f 0 else 0) * 0 + (if s = 0 then 1 else 0) * ((if t = 1 then jac (w.length + 1) (fun x => f (x + 1)) 0 else 0) * vac w + (if t = 0 then 1 else 0) * z)) = (if s = 1 then jac (w.length + 1 + 1) f 0 else 0) * vac (t :: w) + (if s = 0 then 1 else 0) * ((if t = 1 then jac (w.length + 1 + 1) f (0 + 1) else 0) * vac w + (if t = 0 then 1 else 0) * z)
      rcases s with _ | _ | s <;> rcases t with _ | _ | t <;> simp [vac, jac]
      --> ih : ∀ (f : ℕ → ℝ), Ham (wave f) ((0 + 1) :: w) = wave (jac ((0 + 1) :: w).length f) ((0 + 1) :: w)
      --> e : ∀ (a b : ℕ), h 0 (0 + 1) a b * wave f (a :: b :: w) = (if b = 0 then if a = 1 then h 0 (0 + 1) a b * f 0 * vac w else 0 else 0) + if b = 1 then if a = 0 then h 0 (0 + 1) a b * f 1 * vac w else 0 else 0
      --> ⊢ ((pp * ↑K * f 1 - ↑K / (2 * anisotropy) * f 0) * vac w + if 0 < w.length then ((1 - pp) * ↑K * f 1 - ↑K / (2 * anisotropy) * f 2) * vac w else 0) = ((if 0 < w.length then (1 - pp) * ↑K * f 1 - ↑K / (2 * anisotropy) * f 2 else 0) + (pp * ↑K * f 1 - ↑K / (2 * anisotropy) * f 0)) * vac w
      split_ifs <;> ring

lemma ip_waves (n : ℕ) (f g : ℕ → ℝ) (a b c e : ℝ) :
    ip n (fun w => a * vac w + b * wave f w) (fun w => c * vac w + e * wave g w) = a * c + b * e * ∑ x ∈ range n, f x * g x := by
  induction n generalizing f g a b c e with
  --> ⊢ (ip 0 (fun w => a * vac w + b * wave f w) fun w => c * vac w + e * wave g w) = a * c + b * e * ∑ x ∈ range 0, f x * g x
  | zero => simp [ip, words, vac, wave]
  | succ n ih =>
    --> ih : ∀ (f g : ℕ → ℝ) (a b c e : ℝ), (ip n (fun w => a * vac w + b * wave f w) fun w => c * vac w + e * wave g w) = a * c + b * e * ∑ x ∈ range n, f x * g x
    --> ⊢ (ip (n + 1) (fun w => a * vac w + b * wave f w) fun w => c * vac w + e * wave g w) = a * c + b * e * ∑ x ∈ range (n + 1), f x * g x
    have k : ∀ (a b : ℝ) f s w, a * vac (s :: w) + b * wave f (s :: w) = (a * (if s = 0 then 1 else 0) + b * if s = 1 then f 0 else 0) * vac w +
      (b * if s = 0 then 1 else 0) * wave (fun x => f (x + 1)) w := by intros; simp only [vac, wave]; /-> w✝ : List ℕ  ⊢ a✝ * ((if s✝ = 0 then 1 else 0) * vac w✝) + b✝ * ((if s✝ = 1 then f✝ 0 else 0) * vac w✝ + (if s✝ = 0 then 1 else 0) * wave (fun x => f✝ (x + 1)) w✝) = ((a✝ * if s✝ = 0 then 1 else 0) + b✝ * if s✝ = 1 then f✝ 0 else 0) * vac w✝ + (b✝ * if s✝ = 0 then 1 else 0) * wave (fun x => f✝ (x + 1)) w✝ -/ ring
    simp only [ip_succ, k, ih]
    --> ⊢ ∑ x ∈ R, (((a * if x = 0 then 1 else 0) + b * if x = 1 then f 0 else 0) * ((c * if x = 0 then 1 else 0) + e * if x = 1 then g 0 else 0) + (b * if x = 0 then 1 else 0) * (e * if x = 0 then 1 else 0) * ∑ x ∈ range n, f (x + 1) * g (x + 1)) = …
    rw [sum_eq_add_of_mem 0 1 zero_mem one_mem (by omega) fun s _ c => by simp [c.1, c.2], sum_range_succ' _ n]
    simp; /-> ⊢ a * c + b * e * … + b * f 0 * (e * g 0) = a * c + b * e * (∑ x ∈ range n, f (x + 1) * g (x + 1) + f 0 * g 0) -/ ring

def tailFam (f : ℕ → ℝ) (i : ℕ) : Vec := if i = 0 then vac else wave f

def edge (a b : ℝ) (i s : ℕ) : ℝ := if i = 0 then (if s = 0 then a else 0) else if s = 1 then b else 0

/-- The data of a tail, from the first values `a`, `b` of `f` and `H f`, and the sums `m` over the other sites. -/
def tailData (a b : ℝ) (m : ℕ → ℝ) : Data := fun i j k s t =>
  (if k = 2 then edge 0 b i s else edge 1 a i s) * (if k = 0 then edge 1 a j t else edge 0 b j t) +
    (if i = 0 ∨ j = 0 then 0 else m k) * unit 0 0 0 s t

def tailSums (n : ℕ) (f : ℕ → ℝ) (k : ℕ) : ℝ := ∑ x ∈ range n,
  (if k = 2 then jac (n + 1) f (x + 1) else f (x + 1)) * (if k = 0 then f (x + 1) else jac (n + 1) f (x + 1))

lemma tail_fits (n D : ℕ) (f : ℕ → ℝ) : Fits n D (tailFam f) (tailData (f 0) (jac (n + 1) f 0) (tailSums n f)) := by
  have a : ∀ i s, ∀ w ∈ words n, tailFam f i (s :: w) = edge 1 (f 0) i s * vac w +
      (if i ≠ 0 ∧ s = 0 then 1 else 0) * wave (fun x => f (x + 1)) w := fun i s w _ => by
    --> i s : ℕ;  w : List ℕ;  x✝ : w ∈ words n
    --> ⊢ tailFam f i (s :: w) = edge 1 (f 0) i s * vac w + (if i ≠ 0 ∧ s = 0 then 1 else 0) * wave (fun x => f (x + 1)) w
    by_cases c : i = 0 <;> simp [tailFam, edge, vac, wave, c]
  have b : ∀ i s, ∀ w ∈ words n, Ham (tailFam f i) (s :: w) = edge 0 (jac (n + 1) f 0) i s * vac w +
      (if i ≠ 0 ∧ s = 0 then 1 else 0) * wave (fun x => jac (n + 1) f (x + 1)) w := fun i s w hw => by
    --> i s : ℕ;  w : List ℕ;  hw : w ∈ words n
    --> ⊢ Ham (tailFam f i) (s :: w) = edge 0 (jac (n + 1) f 0) i s * vac w + (if i ≠ 0 ∧ s = 0 then 1 else 0) * wave (fun x => jac (n + 1) f (x + 1)) w
    by_cases c : i = 0 <;> simp [tailFam, edge, Ham_vac, Ham_wave, wave, c, (mem_words.1 hw).1]
  have k : ∀ i j s t (x : ℝ), (if i = 0 ∨ j = 0 then 0 else x) * unit 0 0 0 s t =
      (if i ≠ 0 ∧ s = 0 then 1 else 0) * (if j ≠ 0 ∧ t = 0 then 1 else 0) * x := fun i j s t x => by
    --> i j s t : ℕ;  x : ℝ
    --> ⊢ (if i = 0 ∨ j = 0 then 0 else x) * unit 0 0 0 s t = ((if i ≠ 0 ∧ s = 0 then 1 else 0) * if j ≠ 0 ∧ t = 0 then 1 else 0) * x
    by_cases c : i = 0 <;> by_cases d : j = 0 <;> by_cases e : s = 0 <;> simp [unit, c, d, e]
  have c : ∀ {f f' g g' : Vec}, (∀ w ∈ words n, f w = f' w) → (∀ w ∈ words n, g w = g' w) → ip n f g = ip n f' g' :=
    fun e e' => sum_congr rfl fun w hw => by rw [e w hw, e' w hw]
  refine fun i _ j _ => ⟨fun s _ t _ _ => ?_, fun s _ t _ _ => ?_, ?_⟩
  --> i : ℕ;  x✝⁴ : i < D;  j : ℕ;  x✝³ : j < D;  s : ℕ;  x✝² : s ∈ R;  t : ℕ;  x✝¹ : t ∈ R
  --> x✝ : near 2 s t
  --> ⊢ tailData (f 0) (jac (n + 1) f 0) (tailSums n f) i j 0 s t = Gr n (tailFam f i) (tailFam f j) s t
  · rw [Gr, c (a i s) (a j t), ip_waves, tailData, k]; /-> ⊢ ((if 0 = 2 then edge 0 (jac (n + 1) f 0) i s else edge 1 (f 0) i s) * if 0 = 0 then edge 1 (f 0) j t else edge 0 (jac (n + 1) f 0) j t) + ((if i ≠ 0 ∧ s = 0 then 1 else 0) * if j ≠ 0 ∧ t = 0 then 1 else 0) * tailSums n f 0 = edge 1 (f 0) i s * edge 1 (f 0) j t + ((if i ≠ 0 ∧ s = 0 then 1 else 0) * if j ≠ 0 ∧ t = 0 then 1 else 0) * ∑ x ∈ range n, f (x + 1) * f (x + 1) -/ rfl
  --> i : ℕ;  x✝⁴ : i < D;  j : ℕ;  x✝³ : j < D;  s : ℕ;  x✝² : s ∈ R;  t : ℕ;  x✝¹ : t ∈ R
  --> x✝ : near 1 s t
  --> ⊢ tailData (f 0) (jac (n + 1) f 0) (tailSums n f) i j 1 s t = Gr n (tailFam f i) (Ham (tailFam f j)) s t
  · rw [Gr, c (a i s) (b j t), ip_waves, tailData, k]; /-> ⊢ ((if 1 = 2 then edge 0 (jac (n + 1) f 0) i s else edge 1 (f 0) i s) * if 1 = 0 then edge 1 (f 0) j t else edge 0 (jac (n + 1) f 0) j t) + ((if i ≠ 0 ∧ s = 0 then 1 else 0) * if j ≠ 0 ∧ t = 0 then 1 else 0) * tailSums n f 1 = edge 1 (f 0) i s * edge 0 (jac (n + 1) f 0) j t + ((if i ≠ 0 ∧ s = 0 then 1 else 0) * if j ≠ 0 ∧ t = 0 then 1 else 0) * ∑ x ∈ range n, f (x + 1) * jac (n + 1) f (x + 1) -/ rfl
  --> i : ℕ;  x✝¹ : i < D;  j : ℕ;  x✝ : j < D
  --> ⊢ tr (tailData (f 0) (jac (n + 1) f 0) (tailSums n f) i j 2) = Mom (n + 1) 2 (tailFam f i) (tailFam f j)
  · simp only [Mom, ip_succ]
    --> ⊢ … = ∑ s ∈ R, ip n (fun w => Ham (tailFam f i) (s :: w)) fun w => Ham (tailFam f j) (s :: w)
    exact sum_congr rfl fun s _ => by rw [c (b i s) (b j s), ip_waves, tailData, k]; rfl

lemma tail_pad {n : ℕ} {f : ℕ → ℝ} (hf : ∀ x, n ≤ x → f x = 0) {m : ℕ} (hm : n ≤ m) :
    jac (m + 1) f = jac (n + 1) f ∧ tailSums m f = tailSums n f := by
  have j : jac (m + 1) f = jac (n + 1) f := by
    ext x; unfold jac; congr 1
    --> x : ℕ
    --> ⊢ (if x + 1 < m + 1 then (1 - pp) * ↑K * f x - ↑K / (2 * anisotropy) * f (x + 1) else 0) = if x + 1 < n + 1 then (1 - pp) * ↑K * f x - ↑K / (2 * anisotropy) * f (x + 1) else 0
    by_cases c : x < n
    --> c : x < n
    · rw [if_pos (by omega), if_pos (by omega)]
    --> c : ¬x < n
    · simp [hf x (by omega), hf (x + 1) (by omega)]
  refine ⟨j, ?_⟩
  --> ⊢ tailSums m f = tailSums n f
  ext k
  --> k : ℕ  ⊢ tailSums m f k = tailSums n f k
  rw [tailSums, j]
  --> ⊢ (∑ x ∈ range m, (if k = 2 then jac (n + 1) f (x + 1) else f (x + 1)) * if k = 0 then f (x + 1) else jac (n + 1) f (x + 1)) = tailSums n f k
  refine (sum_subset (range_mono hm) fun x _ c => ?_).symm
  --> x : ℕ;  x✝ : x ∈ range m;  c : x ∉ range n
  --> ⊢ ((if k = 2 then jac (n + 1) f (x + 1) else f (x + 1)) * if k = 0 then f (x + 1) else jac (n + 1) f (x + 1)) = 0
  rw [mem_range] at c
  --> c : ¬x < n
  simp [jac, hf x (by omega), hf (x + 1) (by omega), hf (x + 1 + 1) (by omega)]

def tform (lo hi : ℝ) (m : ℕ → ℝ) : ℝ := m 2 - (lo + hi) * m 1 + lo * hi * m 0

/-- Changing the far part of a tail changes the moments only through the spectral measure of one vector `Z`. -/
lemma tail_change {n : ℕ} {z : ℕ → Vec} {g : Data} (F : Fits n 2 z g) : ∃ N Z, ∀ a b m m' lo hi,
    tform lo hi (joined 2 (fun _ => 1) g (tailData a b m')) = tform lo hi (joined 2 (fun _ => 1) g (tailData a b m)) +
      (m' 0 - m 0) * Mom N 2 Z Z + (2 * (m' 1 - m 1) - (lo + hi) * (m' 0 - m 0)) * Mom N 1 Z Z +
      (tform lo hi m' - tform lo hi m) * Mom N 0 Z Z := by
  obtain ⟨Z, hZ⟩ := exists_glue (n + 1) fun v w => z 1 v * vac w
  --> Z : Vec;  hZ : ∀ v ∈ words (n + 1), ∀ (w : List ℕ), Z (glue v w) = z 1 v * vac w
  have V : Agree 0 vac vac (unit 0 0) :=
    ⟨fun _ _ _ _ _ => by simp [unit, Gr, ip, words, vac], fun _ _ _ _ _ => by simp [unit, Gr, ip, Ham_vac],
      by simp [Mom, ip, tr, unit, Ham_vac]⟩
  have A := F 1 (by omega) 1 (by omega)
  --> A : Agree n (z 1) (z 1) (g 1 1)
  refine ⟨n + 1 + (0 + 1), Z, fun a b m m' lo hi => ?_⟩
  --> a b : ℝ;  m m' : ℕ → ℝ;  lo hi : ℝ
  --> ⊢ … = … + (m' 0 - m 0) * Mom (n + 1 + (0 + 1)) 2 Z Z + … * Mom (n + 1 + (0 + 1)) 1 Z Z + (tform lo hi m' - tform lo hi m) * Mom (n + 1 + (0 + 1)) 0 Z Z
  have s : ∀ i j k, tailData a b m' i j k = fun s t => tailData a b m i j k s t +
      (if i = 0 ∨ j = 0 then 0 else m' k - m k) * unit 0 0 0 s t := fun i j k => by
    --> i j k : ℕ
    --> ⊢ tailData a b m' i j k = fun s t => tailData a b m i j k s t + (if i = 0 ∨ j = 0 then 0 else m' k - m k) * unit 0 0 0 s t
    ext s t; unfold tailData; /-> s t : ℕ  ⊢ ((if k = 2 then edge 0 b i s else edge 1 a i s) * if k = 0 then edge 1 a j t else edge 0 b j t) + (if i = 0 ∨ j = 0 then 0 else m' k) * unit 0 0 0 s t = ((if k = 2 then edge 0 b i s else edge 1 a i s) * if k = 0 then edge 1 a j t else edge 0 b j t) + (if i = 0 ∨ j = 0 then 0 else m k) * unit 0 0 0 s t + … -/ by_cases c : i = 0 ∨ j = 0 <;> simp only [c, if_true, if_false] <;> ring
  have t : ∀ (g g' : ℕ → ℕ → ℝ) c, tr (fun s t => g s t + c * g' s t) = tr g + c * tr g' := by
    intros; /-> g✝ g'✝ : ℕ → ℕ → ℝ  ⊢ (tr fun s t => g✝ s t + c✝ * g'✝ s t) = tr g✝ + c✝ * tr g'✝ -/ simp only [tr, sum_add_distrib, mul_sum]
  have c : ∀ j y (g g' : ℕ → ℕ → ℝ) c, con j y (fun s t => g s t + c * g' s t) = con j y g + c * con j y g' := by
    intros; simp only [con, mul_sum, ← sum_add_distrib]
    --> y✝ g✝ g'✝ : ℕ → ℕ → ℝ
    --> ⊢ ∑ x ∈ R, ∑ x_1 ∈ R, ∑ x_2 ∈ R, ∑ i ∈ R, y✝ x x_1 * ((g✝ x_2 i + c✝ * g'✝ x_2 i) * hp j✝ x x_2 x_1 i) = ∑ x ∈ R, ∑ x_1 ∈ R, ∑ x_2 ∈ R, ∑ x_3 ∈ R, (y✝ x x_1 * (g✝ x_2 x_3 * hp j✝ x x_2 x_1 x_3) + c✝ * (y✝ x x_1 * (g'✝ x_2 x_3 * hp j✝ x x_2 x_1 x_3)))
    exact sum_congr rfl fun _ _ => sum_congr rfl fun _ _ => sum_congr rfl fun _ _ => sum_congr rfl fun _ _ => by ring
  have u : ∀ y, con 1 y (unit 0 0 1) = 0 := by simp [con, unit]
  simp only [join_prod hZ hZ A A V V, tform, joined, JF, s, t, c, u, unit_tr zero_mem]
  simp only [sum_range_succ _ 1, sum_range_one, true_or, or_true, if_true, one_ne_zero, or_self, if_false, OfNat.ofNat_ne_zero]
  ring

/-- The sums `m'` of a shortened tail are no worse than the sums `m` of the full one. The sums `m''` of a dented tail
have a nonnegative variance, which limits the weight of `Z` above the ground state. -/
def TailOK (E γ β θ : ℝ) (m m' m'' : ℕ → ℝ) : Prop :=
  let A := (m' 0 - m 0) + θ * (m'' 0 - m 0)
  let B := 2 * (m' 1 - m 1) - (γ + β) * (m' 0 - m 0) + θ * (2 * (m'' 1 - m 1) - (E + E) * (m'' 0 - m 0))
  let C := tform γ β m' - tform γ β m + θ * (tform E E m'' - tform E E m)
  0 ≤ θ ∧ A < 0 ∧ B * B ≤ 4 * A * C

lemma tform_self (n : ℕ) (f : Vec) (E : ℝ) : 0 ≤ tform E E fun k => Mom n k f f := by
  simp only [tform, Mom, ip, mul_sum, ← sum_sub_distrib, ← sum_add_distrib]
  --> ⊢ 0 ≤ ∑ x ∈ words n, (Ham f x * Ham f x - (E + E) * (f x * Ham f x) + E * E * (f x * f x))
  exact sum_nonneg fun w _ => by linarith [sq_nonneg (Ham f w - E * f w)]

lemma tail_bound {n : ℕ} {z : ℕ → Vec} {g : Data} (F : Fits n 2 z g) {E γ β θ : ℝ} {m m' m'' : ℕ → ℝ}
    (ok : TailOK E γ β θ m m' m'') (a b : ℝ) (pos : 0 ≤ tform E E (joined 2 (fun _ => 1) g (tailData a b m''))) :
    tform γ β (joined 2 (fun _ => 1) g (tailData a b m')) ≤
      tform γ β (joined 2 (fun _ => 1) g (tailData a b m)) + θ * tform E E (joined 2 (fun _ => 1) g (tailData a b m)) := by
  obtain ⟨N, Z, e⟩ := tail_change F
  --> N : ℕ;  Z : Vec
  --> e : ∀ (a b : ℝ) (m m' : ℕ → ℝ) (lo hi : ℝ), tform lo hi (joined 2 (fun x => 1) g (tailData a b m')) = tform lo hi (joined 2 (fun x => 1) g (tailData a b m)) + (m' 0 - m 0) * Mom N 2 Z Z + (2 * (m' 1 - m 1) - (lo + hi) * (m' 0 - m 0)) * Mom N 1 Z Z + (tform lo hi m' - tform lo hi m) * Mom N 0 Z Z
  have q : ∀ A B C : ℝ, A < 0 → B * B ≤ 4 * A * C → A * Mom N 2 Z Z + B * Mom N 1 Z Z + C * Mom N 0 Z Z ≤ 0 := by
    intro A B C hA hB
    --> A B C : ℝ;  hA : A < 0;  hB : B * B ≤ 4 * A * C
    simp only [Mom, ip, mul_sum, ← sum_add_distrib]
    --> ⊢ ∑ x ∈ words N, (A * (Ham Z x * Ham Z x) + B * (Z x * Ham Z x) + C * (Z x * Z x)) ≤ 0
    refine sum_nonpos fun w _ => nonpos_of_mul_nonneg_right (a := A) ?_ hA
    --> w : List ℕ;  x✝ : w ∈ words N
    --> ⊢ 0 ≤ A * (A * (Ham Z w * Ham Z w) + B * (Z w * Ham Z w) + C * (Z w * Z w))
    linarith [sq_nonneg (2 * A * Ham Z w + B * Z w), mul_nonneg (sub_nonneg.2 hB) (sq_nonneg (Z w))]
  have := q _ _ _ ok.2.1 ok.2.2
  --> this : (m' 0 - m 0 + θ * (m'' 0 - m 0)) * Mom N 2 Z Z + (2 * (m' 1 - m 1) - (γ + β) * (m' 0 - m 0) + θ * (2 * (m'' 1 - m 1) - (E + E) * (m'' 0 - m 0))) * Mom N 1 Z Z + (tform γ β m' - tform γ β m + θ * (tform E E m'' - tform E E m)) * Mom N 0 Z Z ≤ 0
  have p := mul_nonneg ok.1 pos
  --> p : 0 ≤ θ * tform E E (joined 2 (fun x => 1) g (tailData a b m''))
  rw [e a b m m''] at p
  --> p : 0 ≤ θ * (tform E E (joined 2 (fun x => 1) g (tailData a b m)) + (m'' 0 - m 0) * Mom N 2 Z Z + (2 * (m'' 1 - m 1) - (E + E) * (m'' 0 - m 0)) * Mom N 1 Z Z + (tform E E m'' - tform E E m) * Mom N 0 Z Z)
  rw [e a b m m']
  --> ⊢ … + (m' 0 - m 0) * Mom N 2 Z Z + (2 * (m' 1 - m 1) - (γ + β) * (m' 0 - m 0)) * Mom N 1 Z Z + (tform γ β m' - tform γ β m) * Mom N 0 Z Z ≤ tform γ β … + θ * tform E E (joined 2 (fun x => 1) g (tailData a b m))
  linarith

/-- The sector has an eigenvalue strictly between `lo` and `hi`. -/
def Between (n Q : ℕ) (lo hi : ℝ) : Prop := ∃ E, Eig n Q E ∧ (E - lo) * (E - hi) < 0

/-- A half chain: `len` sites in front of a tail. If the tail has the data `g0`, the whole has the data `g`. -/
structure Half (len D : ℕ) (q : ℕ → ℕ) (g0 g : Data) (fam : (ℕ → Vec) → ℕ → Vec) : Prop where
  lin : ∀ u i v w, v.length = len → fam u i (v ++ w) = ∑ j ∈ range 2, fam (fun x _ => if x = j then 1 else 0) i v * u j w
  sec : ∀ n u, (∀ i < 2, Sec (n + 1) i (u i)) → ∀ i < D, Sec (n + len + 1) (q i) (fam u i)
  fits : ∀ n u, (∀ i < 2, Sec (n + 1) i (u i)) → Fits n 2 u g0 → Fits (n + len) D (fam u) g

lemma tail_sec (n : ℕ) (f : ℕ → ℝ) : ∀ i < 2, Sec n i (tailFam f i) := by
  have : ∀ w f, (w.sum ≠ 0 → vac w = 0) ∧ (w.sum ≠ 1 → wave f w = 0) := fun w => by
    --> w : List ℕ  ⊢ ∀ (f : ℕ → ℝ), (w.sum ≠ 0 → vac w = 0) ∧ (w.sum ≠ 1 → wave f w = 0)
    induction w with
    --> ⊢ ∀ (f : ℕ → ℝ), ([].sum ≠ 0 → vac [] = 0) ∧ ([].sum ≠ 1 → wave f [] = 0)
    | nil => simp [wave]
    | cons s w ih =>
      --> s : ℕ;  ih : ∀ (f : ℕ → ℝ), (w.sum ≠ 0 → vac w = 0) ∧ (w.sum ≠ 1 → wave f w = 0)
      --> ⊢ ∀ (f : ℕ → ℝ), ((s :: w).sum ≠ 0 → vac (s :: w) = 0) ∧ ((s :: w).sum ≠ 1 → wave f (s :: w) = 0)
      intro f
      have := ih fun x => f (x + 1)
      --> this : (w.sum ≠ 0 → vac w = 0) ∧ (w.sum ≠ 1 → wave (fun x => f (x + 1)) w = 0)
      simp only [List.sum_cons]
      --> ⊢ (s + w.sum ≠ 0 → vac (s :: w) = 0) ∧ (s + w.sum ≠ 1 → wave f (s :: w) = 0)
      generalize w.sum = m at *
      --> m : ℕ;  ih : ∀ (f : ℕ → ℝ), (m ≠ 0 → vac w = 0) ∧ (m ≠ 1 → wave f w = 0)
      --> this : (m ≠ 0 → vac w = 0) ∧ (m ≠ 1 → wave (fun x => f (x + 1)) w = 0)
      --> ⊢ (s + m ≠ 0 → vac (s :: w) = 0) ∧ (s + m ≠ 1 → wave f (s :: w) = 0)
      rcases s with _ | _ | s <;> simp [vac, wave] <;> tauto
  intro i hi w _
  --> i : ℕ;  hi : i < 2;  w : List ℕ;  a✝ : w ∈ words n  ⊢ w.sum ≠ i → tailFam f i w = 0
  interval_cases i
  --> hi : 0 < 2  ⊢ w.sum ≠ 0 → tailFam f 0 w = 0
  exacts [(this w f).1, (this w f).2]

def tailOf (n : ℕ) (f : ℕ → ℝ) : Data := tailData (f 0) (jac (n + 1) f 0) (tailSums n f)

lemma tail_long {n : ℕ} {f : ℕ → ℝ} (hf : ∀ x, n ≤ x → f x = 0) {m : ℕ} (hm : n ≤ m) : Fits m 2 (tailFam f) (tailOf n f) := by
  have := tail_fits m 2 f
  --> this : Fits m 2 (tailFam f) (tailData (f 0) (jac (m + 1) f 0) (tailSums m f))
  rwa [(tail_pad hf hm).1, (tail_pad hf hm).2] at this

variable {len D : ℕ} {q : ℕ → ℕ} {g : Data} {fam : (ℕ → Vec) → ℕ → Vec} {n : ℕ} {f : ℕ → ℝ}

lemma Half.long (H : Half len D q (tailOf n f) g fam) (hf : ∀ x, n ≤ x → f x = 0) {L : ℕ} (hL : n + len ≤ L) :
    ∃ y, Fits L D y g ∧ ∀ i < D, Sec (L + 1) (q i) (y i) := by
  obtain ⟨m, rfl⟩ : ∃ m, L = m + len := ⟨L - len, by omega⟩
  --> ⊢ ∃ y, Fits (m + len) D y g ∧ ∀ i < D, Sec (m + len + 1) (q i) (y i)
  exact ⟨_, H.fits m _ (tail_sec _ f) (tail_long hf (by omega)), H.sec m _ (tail_sec _ f)⟩

lemma Half.closed (H : Half len D q (tailOf n f) g fam) (hf : ∀ x, n ≤ x → f x = 0) {L : ℕ} (hL : n + len ≤ L)
    {i : ℕ} (hi : i < D) {lo up : ℝ} (neg : tform lo up (fun k => tr (g i i k)) < 0) : Between (L + 1) (q i) lo up := by
  obtain ⟨y, F, S⟩ := H.long hf hL
  --> y : ℕ → Vec;  F : Fits L D y g;  S : ∀ i < D, Sec (L + 1) (q i) (y i)
  have A := F i hi i hi
  --> A : Agree L (y i) (y i) (g i i)
  simp only [tform, A.mom 0, A.mom 1, A.mom 2] at neg
  --> neg : Mom (L + 1) 2 (y i) (y i) - (lo + up) * Mom (L + 1) 1 (y i) (y i) + lo * up * Mom (L + 1) 0 (y i) (y i) < 0
  exact temple (S i hi) neg

lemma glue_append (v v' w : List ℕ) : glue (v ++ v') w = glue v' (glue v w) := by
  induction v generalizing w with
  --> ⊢ glue ([] ++ v') w = glue v' (glue [] w)
  | nil => rfl
  --> s : ℕ;  ih : ∀ (w : List ℕ), glue (v ++ v') w = glue v' (glue v w)
  --> ⊢ glue (s :: v ++ v') w = glue v' (glue (s :: v) w)
  | cons s v ih => exact ih _

lemma glue_eq (v w : List ℕ) : glue v w = (v.map (K - ·)).reverse ++ w := by
  induction v generalizing w with
  --> ⊢ glue [] w = (List.map (fun x => K - x) []).reverse ++ w
  | nil => rfl
  --> s : ℕ;  ih : ∀ (w : List ℕ), glue v w = (List.map (fun x => K - x) v).reverse ++ w
  --> ⊢ glue (s :: v) w = (List.map (fun x => K - x) (s :: v)).reverse ++ w
  | cons s v ih => simp [glue, ih]

/-- Joins a left half `y` to a right half whose tail `f` is replaced by `f'`, on `n' + 1` sites. -/
lemma Half.join (H : Half len D q (tailOf n f) g fam) {a : ℕ} {y : ℕ → Vec} {gy : Data} {qy : ℕ → ℕ}
    (Y : Fits a D y gy) (S : ∀ i < D, Sec (a + 1) (qy i) (y i)) {Q : ℕ} (hQ : ∀ i < D, Q + qy i = K * (a + 1) + q i)
    (c : ℕ → ℝ) (n' : ℕ) (f' : ℕ → ℝ) {γ β : ℝ}
    (ok : (Fits n' 2 (tailFam f') (tailOf n f) ∧ tform γ β (joined D c gy g) < 0) ∨ ∃ f'' E θ,
      f' 0 = f 0 ∧ jac (n' + 1) f' 0 = jac (n + 1) f 0 ∧ f'' 0 = f 0 ∧ jac (n + 1) f'' 0 = jac (n + 1) f 0 ∧
      TailOK E γ β θ (tailSums n f) (tailSums n' f') (tailSums n f'') ∧
      tform γ β (joined D c gy g) + θ * tform E E (joined D c gy g) < 0) :
    Between (a + 1 + (n' + len + 1)) Q γ β := by
  choose Ψ hΨ using fun f => exists_glue (a + 1) fun v w => ∑ i ∈ range D, c i * (y i v * fam (tailFam f) i w)
  --> Ψ : (ℕ → ℝ) → Vec
  --> hΨ : ∀ (f : ℕ → ℝ), ∀ v ∈ words (a + 1), ∀ (w : List ℕ), Ψ f (glue v w) = ∑ i ∈ range D, c i * (y i v * fam (tailFam f) i w)
  refine temple (f := Ψ f') (fun x hx ne => ?_) ?_
  --> x : List ℕ;  hx : x ∈ words (a + 1 + (n' + len + 1));  ne : x.sum ≠ Q  ⊢ Ψ f' x = 0
  · obtain ⟨v, hv, w, hw, rfl⟩ := glue_surj hx
    --> v : List ℕ;  hv : v ∈ words (a + 1);  w : List ℕ;  hw : w ∈ words (n' + len + 1)
    --> hx : glue v w ∈ words (a + 1 + (n' + len + 1));  ne : (glue v w).sum ≠ Q  ⊢ Ψ f' (glue v w) = 0
    rw [hΨ _ v hv]
    --> ⊢ ∑ i ∈ range D, c i * (y i v * fam (tailFam f') i w) = 0
    refine sum_eq_zero fun i hi => ?_
    --> i : ℕ;  hi : i ∈ range D
    rw [mem_range] at hi
    --> hi : i < D
    by_cases e : v.sum = qy i
    --> e : v.sum = qy i
    · simp [H.sec n' _ (tail_sec _ f') i hi w hw (by have := (glue_mem hv hw).2; have := hQ i hi; /-> this✝ : (glue v w).sum + v.sum = K * (a + 1) + w.sum;  this : Q + qy i = K * (a + 1) + q i  ⊢ w.sum ≠ q i -/ omega)]
    --> e : ¬v.sum = qy i
    · simp [S i hi v hv e]
  --> ⊢ ip (a + 1 + (n' + len + 1)) (Ham (Ψ f')) (Ham (Ψ f')) - (γ + β) * ip (a + 1 + (n' + len + 1)) (Ψ f') (Ham (Ψ f')) + γ * β * ip (a + 1 + (n' + len + 1)) (Ψ f') (Ψ f') < 0
  show tform γ β (fun k => Mom _ k (Ψ f') (Ψ f')) < 0
  --> ⊢ (tform γ β fun k => Mom (a + 1 + (n' + len + 1)) k (Ψ f') (Ψ f')) < 0
  rcases ok with ⟨F, neg⟩ | ⟨f'', E, θ, e1, e2, e3, e4, ok, neg⟩
  --> F : Fits n' 2 (tailFam f') (tailOf n f);  neg : tform γ β (joined D c gy g) < 0
  · simpa only [join_sum Y (H.fits n' _ (tail_sec _ f') F) (hΨ f')] using neg
  --> f'' : ℕ → ℝ;  E θ : ℝ;  e1 : f' 0 = f 0;  e2 : jac (n' + 1) f' 0 = jac (n + 1) f 0;  e3 : f'' 0 = f 0
  --> e4 : jac (n + 1) f'' 0 = jac (n + 1) f 0
  --> ok : TailOK E γ β θ (tailSums n f) (tailSums n' f') (tailSums n f'')
  --> neg : tform γ β (joined D c gy g) + θ * tform E E (joined D c gy g) < 0
  let z : ℕ → Vec := fun j v => ∑ i ∈ range D,
    c i * (y i (v.drop len) * fam (fun x _ => if x = j then 1 else 0) i ((v.take len).map (K - ·)).reverse)
  obtain ⟨gz, Z⟩ : ∃ gz, Fits (a + len) 2 z gz := ⟨fun i j k s t => Mom (a + len + 1) k (site t fun w => z i (s :: w)) (z j),
    fun i _ j _ => agree_of fun _ _ _ _ _ _ _ => rfl⟩
  have far : ∀ n f, (fun k => Mom (a + 1 + (n + len + 1)) k (Ψ f) (Ψ f)) = joined 2 (fun _ => 1) gz (tailOf n f) := by
    intro n f
    --> H : Half len D q (tailOf n✝ f✝) g fam;  e1 : f' 0 = f✝ 0;  e2 : jac (n' + 1) f' 0 = jac (n✝ + 1) f✝ 0
    --> e3 : f'' 0 = f✝ 0;  e4 : jac (n✝ + 1) f'' 0 = jac (n✝ + 1) f✝ 0
    --> ok : TailOK E γ β θ (tailSums n✝ f✝) (tailSums n' f') (tailSums n✝ f'')
    ext k
    --> k : ℕ  ⊢ Mom (a + 1 + (n + len + 1)) k (Ψ f) (Ψ f) = joined 2 (fun x => 1) gz (tailOf n f) k
    rw [show a + 1 + (n + len + 1) = a + len + 1 + (n + 1) by omega]
    --> ⊢ Mom (a + len + 1 + (n + 1)) k (Ψ f) (Ψ f) = joined 2 (fun x => 1) gz (tailOf n f) k
    refine join_sum Z (tail_fits n 2 f) (fun v hv w => ?_) k
    --> v : List ℕ;  hv : v ∈ words (a + len + 1);  w : List ℕ
    --> ⊢ Ψ f (glue v w) = ∑ i ∈ range 2, 1 * (z i v * tailFam f i w)
    obtain ⟨l, b⟩ := mem_words.1 hv
    --> l : v.length = a + len + 1;  b : ∀ s ∈ v, s < K + 1
    conv_lhs => rw [← List.take_append_drop len v, glue_append]
    --> ⊢ Ψ f (glue (List.drop len v) (glue (List.take len v) w)) = ∑ i ∈ range 2, 1 * (z i v * tailFam f i w)
    rw [hΨ _ _ (mem_words.2 ⟨by simp; omega, fun s hs => b s (List.mem_of_mem_drop hs)⟩), glue_eq]
    --> ⊢ ∑ i ∈ range D, c i * (y i (List.drop len v) * fam (tailFam f) i ((List.map (fun x => K - x) (List.take len v)).reverse ++ w)) = …
    simp only [H.lin _ _ ((v.take len).map (K - ·)).reverse _ (by simp; omega), z, mul_sum, sum_mul]
    --> ⊢ ∑ x ∈ range D, ∑ i ∈ range 2, c x * (y x (List.drop len v) * (fam (fun x x_1 => if x = i then 1 else 0) x … * tailFam f i w)) = ∑ x ∈ range 2, ∑ i ∈ range D, 1 * (c i * (y i (List.drop len v) * fam (fun x_1 x_2 => if x_1 = x then 1 else 0) i (List.map (fun x => K - x) (List.take len v)).reverse) * tailFam f x w)
    rw [sum_comm]
    --> ⊢ ∑ y_1 ∈ range 2, ∑ x ∈ range D, c x * (y x (List.drop len v) * (fam (fun x x_1 => if x = y_1 then 1 else 0) x … * tailFam f y_1 w)) = …
    exact sum_congr rfl fun _ _ => sum_congr rfl fun _ _ => by ring
  --> far : ∀ (n : ℕ) (f : ℕ → ℝ), (fun k => Mom (a + 1 + (n + len + 1)) k (Ψ f) (Ψ f)) = joined 2 (fun x => 1) gz (tailOf n f)
  have mid : joined D c gy g = joined 2 (fun _ => 1) gz (tailOf n f) := by
    rw [← far]; ext k
    --> k : ℕ  ⊢ joined D c gy g k = Mom (a + 1 + (n + len + 1)) k (Ψ f) (Ψ f)
    exact (join_sum Y (H.fits n _ (tail_sec _ f) (tail_fits n 2 f)) (hΨ f) k).symm
  --> mid : joined D c gy g = joined 2 (fun x => 1) gz (tailOf n f)
  have pos := tform_self (a + 1 + (n + len + 1)) (Ψ f'') E
  --> pos : 0 ≤ tform E E fun k => Mom (a + 1 + (n + len + 1)) k (Ψ f'') (Ψ f'')
  rw [far, tailOf, e3, e4] at pos
  --> pos : 0 ≤ tform E E (joined 2 (fun x => 1) gz (tailData (f 0) (jac (n + 1) f 0) (tailSums n f'')))
  rw [mid] at neg
  --> neg : tform γ β (joined 2 (fun x => 1) gz (tailOf n f)) + θ * tform E E (joined 2 (fun x => 1) gz (tailOf n f)) < 0
  rw [far, tailOf, e1, e2]
  --> ⊢ tform γ β (joined 2 (fun x => 1) gz (tailData (f 0) (jac (n + 1) f 0) (tailSums n' f'))) < 0
  exact (tail_bound Z ok _ _ pos).trans_lt neg

end
end XXZ

/-! ## The overlap with the ground state, for the variational upper bound -/
namespace XXZ
open Finset
noncomputable section

def qq : ℝ := √(1 - pp) / √pp

lemma ground_cons (s : ℕ) (w : List ℕ) : ground (s :: w) = wt s * qq ^ w.sum * ground w := rfl

lemma qq_ne : qq ≠ 0 := by
  have a0 : 0 < anisotropy := by linarith [aniso_gt]
  have : √pp * √(1 - pp) ≠ 0 := by rw [pp_facts.2.2]; /-> ⊢ 1 / (2 * anisotropy) ≠ 0 -/ positivity
  exact div_ne_zero (right_ne_zero_of_mul this) (left_ne_zero_of_mul this)

lemma wt_eq {s : ℕ} (hs : s ≤ K) : wt s = √(K.choose s : ℝ) := by
  induction s with
  --> hs : 0 ≤ K  ⊢ wt 0 = √↑(K.choose 0)
  | zero => simp [wt]
  | succ s ih =>
    --> ih : s ≤ K → wt s = √↑(K.choose s);  hs : s + 1 ≤ K  ⊢ wt (s + 1) = √↑(K.choose (s + 1))
    rw [wt, ih (by omega), div_eq_iff (by positivity), ← Real.sqrt_mul (by positivity), ← Real.sqrt_mul (by positivity),
      ← Nat.cast_sub (by omega)]
    --> ⊢ √(↑(K.choose s) * ↑(K - s)) = √(↑(K.choose (s + 1)) * (↑s + 1))
    congr 1; /-> ⊢ ↑(K.choose s) * ↑(K - s) = ↑(K.choose (s + 1)) * (↑s + 1) -/ exact_mod_cast (Nat.choose_succ_right_eq K s).symm

lemma ground_glue (a : ℕ) : ∃ c : ℝ, ∀ v ∈ words a, ∀ w,
    ground (glue v w) * (qq ^ a) ^ v.sum = c * (qq ^ v.sum * (ground v * ground w)) * (qq ^ a) ^ w.sum := by
  induction a with
  --> ⊢ ∃ c, ∀ v ∈ words 0, ∀ (w : List ℕ), ground (glue v w) * (qq ^ 0) ^ v.sum = … * (qq ^ 0) ^ w.sum
  | zero => exact ⟨1, fun v hv w => by simp [mem_words_zero.1 hv, glue, ground]⟩
  | succ a ih =>
    --> ih : ∃ c, ∀ v ∈ words a, ∀ (w : List ℕ), ground (glue v w) * (qq ^ a) ^ v.sum = c * (qq ^ v.sum * (ground v * ground w)) * (qq ^ a) ^ w.sum
    --> ⊢ ∃ c, ∀ v ∈ words (a + 1), ∀ (w : List ℕ), ground (glue v w) * (qq ^ (a + 1)) ^ v.sum = … * (qq ^ (a + 1)) ^ w.sum
    obtain ⟨c, e⟩ := ih
    --> c : ℝ
    --> e : ∀ v ∈ words a, ∀ (w : List ℕ), ground (glue v w) * (qq ^ a) ^ v.sum = c * (qq ^ v.sum * (ground v * ground w)) * (qq ^ a) ^ w.sum
    refine ⟨c * (qq ^ a) ^ K, fun v hv w => ?_⟩
    --> v : List ℕ;  hv : v ∈ words (a + 1);  w : List ℕ  ⊢ … = c * (qq ^ a) ^ K * … * (qq ^ (a + 1)) ^ w.sum
    obtain ⟨s, v, ⟨hs, hv'⟩, rfl⟩ := mem_words_succ.1 hv
    --> s : ℕ;  hs : s < K + 1;  hv' : v ∈ words a;  hv : s :: v ∈ words (a + 1)
    --> ⊢ ground (glue (s :: v) w) * (qq ^ (a + 1)) ^ (s :: v).sum = c * (qq ^ a) ^ K * (qq ^ (s :: v).sum * (ground (s :: v) * ground w)) * (qq ^ (a + 1)) ^ w.sum
    have := e v hv' ((K - s) :: w)
    --> this : ground (glue v ((K - s) :: w)) * (qq ^ a) ^ v.sum = c * (qq ^ v.sum * (ground v * ground ((K - s) :: w))) * (qq ^ a) ^ ((K - s) :: w).sum
    rw [ground_cons, wt_eq (by omega), Nat.choose_symm (by omega), ← wt_eq (by omega), List.sum_cons] at this
    --> this : … = c * (qq ^ v.sum * (ground v * (wt s * qq ^ w.sum * ground w))) * (qq ^ a) ^ (K - s + w.sum)
    rw [glue, ground_cons, List.sum_cons, ← pow_sub_mul_pow (qq ^ a) (show s ≤ K by omega)]
    --> ⊢ ground (glue v ((K - s) :: w)) * (qq ^ (a + 1)) ^ (s + v.sum) = c * ((qq ^ a) ^ (K - s) * (qq ^ a) ^ s) * (qq ^ (s + v.sum) * (wt s * qq ^ v.sum * ground v * ground w)) * (qq ^ (a + 1)) ^ w.sum
    linear_combination (qq ^ v.sum * qq ^ s * (qq ^ a) ^ s) * this

lemma ground_site {n Q : ℕ} {u : Vec} (S : Sec n Q u) (s : ℕ) : ip n u (fun w => ground (s :: w)) = wt s * qq ^ Q * ip n u ground := by
  simp only [ip, mul_sum]
  --> ⊢ ∑ x ∈ words n, u x * ground (s :: x) = ∑ i ∈ words n, wt s * qq ^ Q * (u i * ground i)
  refine sum_congr rfl fun w hw => ?_
  --> w : List ℕ;  hw : w ∈ words n  ⊢ u w * ground (s :: w) = wt s * qq ^ Q * (u w * ground w)
  by_cases c : w.sum = Q
  --> c : w.sum = Q
  · rw [ground_cons, c]; /-> ⊢ u w * (wt s * qq ^ Q * ground w) = wt s * qq ^ Q * (u w * ground w) -/ ring
  --> c : ¬w.sum = Q
  · simp [S w hw c]

lemma ip_lin (n : ℕ) (a b : ℝ) (f f' g : Vec) : ip n (fun w => a * f w + b * f' w) g = a * ip n f g + b * ip n f' g := by
  simp only [ip, add_mul, mul_assoc, sum_add_distrib, mul_sum]

lemma ground_tail (n : ℕ) (f : ℕ → ℝ) : ip n vac ground = 1 ∧ ip n (wave f) ground = wt 1 * ∑ x ∈ range n, qq ^ x * f x := by
  induction n generalizing f with
  --> ⊢ ip 0 vac ground = 1 ∧ ip 0 (wave f) ground = wt 1 * ∑ x ∈ range 0, qq ^ x * f x
  | zero => simp [ip, words, vac, wave, ground]
  | succ n ih =>
    --> ih : ∀ (f : ℕ → ℝ), ip n vac ground = 1 ∧ ip n (wave f) ground = wt 1 * ∑ x ∈ range n, qq ^ x * f x
    --> ⊢ ip (n + 1) vac ground = 1 ∧ ip (n + 1) (wave f) ground = wt 1 * ∑ x ∈ range (n + 1), qq ^ x * f x
    have a := ground_site (u := vac) (tail_sec n f 0 (by omega))
    --> a : ∀ (s : ℕ), (ip n vac fun w => ground (s :: w)) = wt s * qq ^ 0 * ip n vac ground
    have b := ground_site (u := wave fun x => f (x + 1)) (tail_sec n (fun x => f (x + 1)) 1 (by omega))
    --> b : ∀ (s : ℕ), (ip n (wave fun x => f (x + 1)) fun w => ground (s :: w)) = wt s * qq ^ 1 * ip n (wave fun x => f (x + 1)) ground
    have m : ∀ (c : ℝ) g, ip n (fun w => c * vac w) g = c * ip n vac g := by simp only [ip, mul_assoc, mul_sum, implies_true]
    simp only [ip_succ, vac, wave, ip_lin, m, a, b, (ih f).1, (ih _).2]
    --> ⊢ ∑ s ∈ R, (if s = 0 then 1 else 0) * (wt s * qq ^ 0 * 1) = 1 ∧ ∑ s ∈ R, ((if s = 1 then f 0 else 0) * (wt s * qq ^ 0 * 1) + (if s = 0 then 1 else 0) * (wt s * qq ^ 1 * (wt 1 * ∑ x ∈ range n, qq ^ x * f (x + 1)))) = …
    refine ⟨by simp [wt], ?_⟩
    --> ⊢ ∑ s ∈ R, ((if s = 1 then f 0 else 0) * (wt s * qq ^ 0 * 1) + (if s = 0 then 1 else 0) * (wt s * qq ^ 1 * (wt 1 * ∑ x ∈ range n, qq ^ x * f (x + 1)))) = wt 1 * ∑ x ∈ range (n + 1), qq ^ x * f x
    simp only [sum_add_distrib, ite_mul, zero_mul, sum_ite_eq', zero_mem, one_mem, if_true, sum_range_succ' _ n, pow_succ', mul_assoc, ← mul_sum]
    --> ⊢ f 0 * (wt 1 * (qq ^ 0 * 1)) + 1 * (wt 0 * (qq * (qq ^ 0 * …))) = wt 1 * (qq * ∑ i ∈ range n, qq ^ i * f (i + 1) + qq ^ 0 * f 0)
    rw [show wt 0 = 1 from rfl]; /-> ⊢ f 0 * (wt 1 * (qq ^ 0 * 1)) + 1 * (1 * …) = … -/ ring

lemma vac_mem (n : ℕ) : ∃ w ∈ words n, w.sum = 0 ∧ ground w = 1 := by
  induction n with
  --> ⊢ ∃ w ∈ words 0, w.sum = 0 ∧ ground w = 1
  | zero => exact ⟨[], mem_words_zero.2 rfl, rfl, rfl⟩
  | succ n ih =>
    --> ih : ∃ w ∈ words n, w.sum = 0 ∧ ground w = 1  ⊢ ∃ w ∈ words (n + 1), w.sum = 0 ∧ ground w = 1
    obtain ⟨w, a, b, c⟩ := ih
    --> w : List ℕ;  a : w ∈ words n;  b : w.sum = 0;  c : ground w = 1
    exact ⟨0 :: w, cons_mem.2 ⟨by omega, a⟩, by rw [List.sum_cons, b], by rw [ground_cons, b, c]; /-> ⊢ wt 0 * qq ^ 0 * 1 = 1 -/ simp [wt]⟩

/-- The sector has a ground state, and an eigenvector orthogonal to it whose eigenvalue is below `hi`. -/
def Second (n Q : ℕ) (hi : ℝ) : Prop := ∃ g v E, E < hi ∧ ip n v g = 0 ∧
  (Sec n Q g ∧ (∃ w ∈ words n, g w ≠ 0) ∧ ∀ w ∈ words n, Ham g w = 0 * g w) ∧
  Sec n Q v ∧ (∃ w ∈ words n, v w ≠ 0) ∧ ∀ w ∈ words n, Ham v w = E * v w

lemma rayleigh {n Q : ℕ} {f g : Vec} (hf : Sec n Q f) (hg : Sec n Q g) (g0 : ∀ w ∈ words n, Ham g w = 0) (pos : 0 < ip n g g)
    {hi : ℝ} (h0 : 0 < hi) (lt : ip n f (Ham f) < hi * (ip n f f - ip n f g ^ 2 / ip n g g)) : Second n Q hi := by
  let P : Vec → Vec := fun f w => 1 * f w + -(ip n f g / ip n g g) * g w
  have s : ∀ f, Sec n Q f → Sec n Q (P f) := fun f hf w hw c => by simp [P, hf w hw c, hg w hw c]
  have H : ∀ f, ∀ w ∈ words n, Ham (P f) w = Ham f w := fun f w hw => by simp only [P, Ham_lin, Ham_mul, g0 w hw]; /-> hf : Sec n Q f✝;  lt : ip n f✝ (Ham f✝) < hi * (ip n f✝ f✝ - ip n f✝ g ^ 2 / ip n g g);  w : List ℕ;  hw : w ∈ words n  ⊢ 1 * Ham f w + -(ip n f g / ip n g g) * 0 = Ham f w -/ ring
  have H' : ∀ f v, ip n v (Ham (P f)) = ip n v (Ham f) := fun f v => sum_congr rfl fun w hw => by rw [H f w hw]
  have l : ∀ f v, ip n (P f) v = ip n f v - ip n f g * ip n v g / ip n g g := fun f v => by rw [ip_lin, ip_comm n g v]; /-> hf : Sec n Q f✝;  lt : ip n f✝ (Ham f✝) < hi * (ip n f✝ f✝ - ip n f✝ g ^ 2 / ip n g g);  v : Vec  ⊢ 1 * ip n f v + -(ip n f g / ip n g g) * ip n v g = ip n f v - ip n f g * ip n v g / ip n g g -/ ring
  have o : ∀ f, ip n (P f) g = 0 := fun f => by rw [l]; field_simp; /-> hf : Sec n Q f✝;  lt : ip n f✝ (Ham f✝) < hi * (ip n f✝ f✝ - ip n f✝ g ^ 2 / ip n g g)  ⊢ ip n f g * (1 - 1) = 0 -/ ring
  have neg : 0 < hi * ip n (P f) (P f) - ip n (P f) (Ham (P f)) := by
    rw [H', Ham_symm, H', l, o, ip_comm n f, l, ← sq]; /-> ⊢ 0 < hi * (ip n f f - ip n f g ^ 2 / ip n g g - ip n f g * 0 / ip n g g) - ip n f (Ham f) -/ simpa using lt
  obtain ⟨x, hx⟩ := exists_nat_gt ((ip n (Ham (P f)) (Ham (P f)) - hi * ip n (P f) (Ham (P f))) / (hi * ip n (P f) (P f) - ip n (P f) (Ham (P f))))
  --> x : ℕ
  --> hx : (ip n (Ham (P f)) (Ham (P f)) - hi * ip n (P f) (Ham (P f))) / (hi * ip n (P f) (P f) - ip n (P f) (Ham (P f))) < ↑x
  obtain ⟨E, ⟨v, a, b, c⟩, e⟩ := temple_vector (s f hf) (lo := -x) (hi := hi) (by linarith [(div_lt_iff₀ neg).1 hx])
  --> E : ℝ;  e : (E - -↑x) * (E - hi) < 0;  v : Vec;  a : Sec n Q v;  b : ip n v (P f) ≠ 0
  --> c : ∀ w ∈ words n, Ham v w = E * v w
  have z : E * ip n v g = 0 := by
    have := Ham_symm n g v
    --> this : ip n g (Ham v) = ip n v (Ham g)
    rw [ip, ip, sum_eq_zero (f := fun w => v w * Ham g w) fun w hw => by rw [g0 w hw, mul_zero]] at this
    --> this : ∑ w ∈ words n, g w * Ham v w = 0
    rw [← this, ip, mul_sum]; /-> ⊢ ∑ i ∈ words n, E * (v i * g i) = ∑ w ∈ words n, g w * Ham v w -/ exact sum_congr rfl fun w hw => by rw [c w hw]; /-> w : List ℕ;  hw : w ∈ words n  ⊢ E * (v w * g w) = g w * (E * v w) -/ ring
  refine ⟨g, P v, E, by by_contra! k; nlinarith [x.cast_nonneg (α := ℝ)], o v, ⟨hg, ip_ne pos.ne', by simpa using g0⟩, s v a,
    ip_ne (f := f) ?_, fun w hw => ?_⟩
  --> ⊢ ip n (P v) f ≠ 0
  · rw [ip_comm, l] at b; /-> b : ip n f v - ip n f g * ip n v g / ip n g g ≠ 0 -/ rwa [l, ip_comm n v f, mul_comm]
  --> w : List ℕ;  hw : w ∈ words n  ⊢ Ham (P v) w = E * P v w
  · rw [H v w hw, c w hw]; simp only [P]; /-> ⊢ E * v w = E * (1 * v w + -(ip n v g / ip n g g) * g w) -/ linear_combination g w / ip n g g * z

lemma join_second {a b D : ℕ} {y u : ℕ → Vec} {q : ℕ → ℕ} {gy gu : Data} (Y : Fits a D y gy) (U : Fits b D u gu)
    (SY : ∀ i < D, Sec (a + 1) (q i) (y i)) (SU : ∀ i < D, Sec (b + 1) (q i) (u i)) (c : ℕ → ℝ) {hi : ℝ} (h0 : 0 < hi)
    (lt : joined D c gy gu 1 < hi * (joined D c gy gu 0 -
      (∑ i ∈ range D, c i * qq ^ q i * (ip (a + 1) (y i) ground * ip (b + 1) (u i) ground)) ^ 2)) :
    Second (a + 1 + (b + 1)) (K * (a + 1)) hi := by
  obtain ⟨f, hf⟩ := exists_glue (a + 1) fun v w => ∑ i ∈ range D, c i * (y i v * u i w)
  --> f : Vec
  --> hf : ∀ v ∈ words (a + 1), ∀ (w : List ℕ), f (glue v w) = ∑ i ∈ range D, c i * (y i v * u i w)
  obtain ⟨C, hC⟩ := ground_glue (a + 1)
  --> C : ℝ
  --> hC : ∀ v ∈ words (a + 1), ∀ (w : List ℕ), ground (glue v w) * (qq ^ (a + 1)) ^ v.sum = C * (qq ^ v.sum * (ground v * ground w)) * (qq ^ (a + 1)) ^ w.sum
  let g : Vec := fun x => (if x.sum = K * (a + 1) then 1 else 0) * ground x
  have hg : ∀ v ∈ words (a + 1), ∀ w ∈ words (b + 1), w.sum = v.sum → g (glue v w) = C * (qq ^ v.sum * (ground v * ground w)) := by
    intro v hv w hw e
    --> v : List ℕ;  hv : v ∈ words (a + 1);  w : List ℕ;  hw : w ∈ words (b + 1);  e : w.sum = v.sum
    have := (glue_mem hv hw).2
    --> this : (glue v w).sum + v.sum = K * (a + 1) + w.sum
    simp only [g]; rw [if_pos (by omega), one_mul]
    --> ⊢ ground (glue v w) = C * (qq ^ v.sum * (ground v * ground w))
    exact mul_right_cancel₀ (pow_ne_zero v.sum (pow_ne_zero (a + 1) qq_ne)) (by rw [hC v hv w, e])
  have big : 0 < C * C ∧ C * C ≤ ip (a + 1 + (b + 1)) g g := by
    obtain ⟨v, hv, v1, v2⟩ := vac_mem (a + 1)
    --> v : List ℕ;  hv : v ∈ words (a + 1);  v1 : v.sum = 0;  v2 : ground v = 1
    obtain ⟨w, hw, w1, w2⟩ := vac_mem (b + 1)
    --> w : List ℕ;  hw : w ∈ words (b + 1);  w1 : w.sum = 0;  w2 : ground w = 1
    obtain ⟨m, s⟩ := glue_mem hv hw
    --> m : glue v w ∈ words (a + 1 + (b + 1));  s : (glue v w).sum + v.sum = K * (a + 1) + w.sum
    rw [show C = g (glue v w) by rw [hg v hv w hw (by omega), v1, v2, w2]; /-> ⊢ C = C * (qq ^ 0 * (1 * 1)) -/ ring]
    --> ⊢ 0 < g (glue v w) * g (glue v w) ∧ g (glue v w) * g (glue v w) ≤ ip (a + 1 + (b + 1)) g g
    refine ⟨mul_self_pos.2 ?_, single_le_sum (fun x _ => mul_self_nonneg (g x)) m⟩
    --> ⊢ g (glue v w) ≠ 0
    simp only [g]; rw [if_pos (by omega), one_mul]; /-> ⊢ ground (glue v w) ≠ 0 -/ exact (ground_spec m).1.ne'
  have ov : ip (a + 1 + (b + 1)) f g = C * ∑ i ∈ range D, c i * qq ^ q i * (ip (a + 1) (y i) ground * ip (b + 1) (u i) ground) := by
    simp only [ip, sum_mul_sum]
    --> ⊢ ∑ w ∈ words (a + 1 + (b + 1)), f w * g w = C * ∑ x ∈ range D, c x * qq ^ q x * ∑ i ∈ words (a + 1), ∑ j ∈ words (b + 1), y x i * ground i * (u x j * ground j)
    simp only [mul_sum]
    --> ⊢ … = ∑ x ∈ range D, ∑ x_1 ∈ words (a + 1), ∑ i ∈ words (b + 1), C * (c x * qq ^ q x * (y x x_1 * ground x_1 * (u x i * ground i)))
    rw [sum_glue, ← sum_comm3 (words (a + 1)) (words (b + 1)) (range D)]
    --> ⊢ ∑ v ∈ words (a + 1), ∑ w ∈ words (b + 1), f (glue v w) * g (glue v w) = ∑ a ∈ words (a + 1), ∑ b ∈ words (b + 1), ∑ c_1 ∈ range D, C * (c c_1 * qq ^ q c_1 * (y c_1 a * ground a * (u c_1 b * ground b)))
    refine sum_congr rfl fun v hv => sum_congr rfl fun w hw => ?_
    --> v : List ℕ;  hv : v ∈ words (a + 1);  w : List ℕ;  hw : w ∈ words (b + 1)
    --> ⊢ f (glue v w) * g (glue v w) = ∑ c_1 ∈ range D, C * (c c_1 * qq ^ q c_1 * (y c_1 v * ground v * (u c_1 w * ground w)))
    rw [hf v hv, sum_mul]
    --> ⊢ ∑ i ∈ range D, c i * (y i v * u i w) * g (glue v w) = …
    refine sum_congr rfl fun i hi => ?_
    --> h0 : 0 < hi✝;  lt : joined D c gy gu 1 < hi✝ * …;  i : ℕ;  hi : i ∈ range D
    --> ⊢ c i * (y i v * u i w) * g (glue v w) = C * (c i * qq ^ q i * (y i v * ground v * (u i w * ground w)))
    by_cases e : v.sum = q i
    --> e : v.sum = q i
    · by_cases e' : w.sum = q i
      --> e' : w.sum = q i
      · rw [hg v hv w hw (by omega), e]; /-> ⊢ c i * (y i v * u i w) * (C * (qq ^ q i * (ground v * ground w))) = … -/ ring
      --> e' : ¬w.sum = q i
      · simp [SU i (mem_range.1 hi) w hw e']
    --> e : ¬v.sum = q i
    · simp [SY i (mem_range.1 hi) v hv e]
  have pos := big.1.trans_le big.2
  --> pos : 0 < ip (a + 1 + (b + 1)) g g
  refine rayleigh (f := f) (g := g) (fun x hx ne => ?_) (fun x _ ne => by simp only [g, if_neg ne, zero_mul]) (fun x hx => ?_) pos h0 ?_
  --> x : List ℕ;  hx : x ∈ words (a + 1 + (b + 1));  ne : x.sum ≠ K * (a + 1)  ⊢ f x = 0
  · obtain ⟨v, hv, w, hw, rfl⟩ := glue_surj hx
    --> v : List ℕ;  hv : v ∈ words (a + 1);  w : List ℕ;  hw : w ∈ words (b + 1)
    --> hx : glue v w ∈ words (a + 1 + (b + 1));  ne : (glue v w).sum ≠ K * (a + 1)  ⊢ f (glue v w) = 0
    rw [hf v hv]
    --> ⊢ ∑ i ∈ range D, c i * (y i v * u i w) = 0
    refine sum_eq_zero fun i hi => ?_
    --> h0 : 0 < hi✝;  lt : joined D c gy gu 1 < hi✝ * …;  i : ℕ;  hi : i ∈ range D
    by_cases e : v.sum = q i
    --> e : v.sum = q i
    · simp [SU i (mem_range.1 hi) w hw (by have := (glue_mem hv hw).2; /-> this : (glue v w).sum + v.sum = K * (a + 1) + w.sum  ⊢ w.sum ≠ q i -/ omega)]
    --> e : ¬v.sum = q i
    · simp [SY i (mem_range.1 hi) v hv e]
  --> x : List ℕ;  hx : x ∈ words (a + 1 + (b + 1))  ⊢ Ham g x = 0
  · rw [Ham_congr hx (g := fun v => (if x.sum = K * (a + 1) then 1 else 0) * ground v) fun v _ e => by simp only [g, e],
      Ham_mul, (ground_spec hx).2, mul_zero]
  --> ⊢ ip (a + 1 + (b + 1)) f (Ham f) < hi * (ip (a + 1 + (b + 1)) f f - ip (a + 1 + (b + 1)) f g ^ 2 / ip (a + 1 + (b + 1)) g g)
  · simp only [← join_sum Y U hf, Mom] at lt
    --> lt : ip (a + 1 + (b + 1)) f (Ham f) < hi * (ip (a + 1 + (b + 1)) f f - …)
    refine lt.trans_le (mul_le_mul_of_nonneg_left (sub_le_sub_left ?_ _) h0.le)
    --> ⊢ … ≤ (∑ i ∈ range D, c i * qq ^ q i * (ip (a + 1) (y i) ground * ip (b + 1) (u i) ground)) ^ 2
    rw [ov, div_le_iff₀ pos, mul_pow, mul_comm, sq C]
    --> ⊢ … * (C * C) ≤ (∑ i ∈ range D, c i * qq ^ q i * (ip (a + 1) (y i) ground * ip (b + 1) (u i) ground)) ^ 2 * ip (a + 1 + (b + 1)) g g
    exact mul_le_mul_of_nonneg_left big.2 (sq_nonneg _)

lemma Second.between {n Q c : ℕ} {β lo hi : ℝ} (S : Second n Q hi) (C : Count n Q β c) (l0 : 0 < lo) (l1 : lo ≤ β)
    (few : c ≤ 1 ∨ c ≤ 2 ∧ Between n Q lo β) : ∃ E, Eig n Q E ∧ E ≠ 0 ∧ E < hi := by
  obtain ⟨g, v, E, lt, o, ⟨g1, g2, g3⟩, v1, v2, v3⟩ := S
  --> g v : Vec;  E : ℝ;  lt : E < hi;  o : ip n v g = 0;  g1 : Sec n Q g;  g2 : ∃ w ∈ words n, g w ≠ 0
  --> g3 : ∀ w ∈ words n, Ham g w = 0 * g w;  v1 : Sec n Q v;  v2 : ∃ w ∈ words n, v w ≠ 0
  --> v3 : ∀ w ∈ words n, Ham v w = E * v w
  refine ⟨E, ⟨v, v1, v2, v3⟩, ?_, lt⟩
  --> ⊢ E ≠ 0
  rintro rfl
  --> lt : 0 < hi;  v3 : ∀ w ∈ words n, Ham v w = 0 * v w  ⊢ False
  have o' := (ip_comm n g v).trans o
  --> o' : ip n g v = 0
  have b0 := l0.trans_le l1
  --> b0 : 0 < β
  rcases few with k | ⟨k, E, ⟨f, f1, f2, f3⟩, b⟩
  --> k : c ≤ 1
  · have := C.family ![g, v] (fun _ => 0) (by intro i; fin_cases i <;> assumption) (by intro i; /-> i : Fin (Nat.succ 0).succ  ⊢ ∃ w ∈ words n, ![g, v] i w ≠ 0 -/ fin_cases i <;> assumption)
      (by intro i; fin_cases i <;> assumption) (fun _ => b0) (by intro i j; /-> i j : Fin (Nat.succ 0).succ  ⊢ i ≠ j → 0 = 0 → ip n (![g, v] i) (![g, v] j) = 0 -/ fin_cases i <;> fin_cases j <;> simp [o, o'])
    --> this : Fintype.card (Fin (Nat.succ 0).succ) ≤ c
    simp at this; /-> this : 2 ≤ c -/ omega
  --> k : c ≤ 2;  b : (E - lo) * (E - β) < 0;  f : Vec;  f1 : Sec n Q f;  f2 : ∃ w ∈ words n, f w ≠ 0
  --> f3 : ∀ w ∈ words n, Ham f w = E * f w
  · have x : 0 < E := by by_contra! x; /-> x : E ≤ 0  ⊢ False -/ nlinarith
    have y : E < β := by by_contra! x; /-> x : β ≤ E  ⊢ False -/ nlinarith
    have := C.family ![g, v, f] ![0, 0, E] (by intro i; fin_cases i <;> assumption) (by intro i; /-> i : Fin (Nat.succ 0).succ.succ  ⊢ ∃ w ∈ words n, ![g, v, f] i w ≠ 0 -/ fin_cases i <;> assumption)
      (by intro i; fin_cases i <;> assumption) (by intro i; /-> i : Fin (Nat.succ 0).succ.succ  ⊢ ![0, 0, E] i < β -/ fin_cases i <;> assumption)
      (by intro i j; /-> i j : Fin (Nat.succ 0).succ.succ  ⊢ i ≠ j → ![0, 0, E] j = ![0, 0, E] i → ip n (![g, v, f] i) (![g, v, f] j) = 0 -/ fin_cases i <;> fin_cases j <;> simp [o, o', x.ne, x.ne'])
    --> this : Fintype.card (Fin (Nat.succ 0).succ.succ) ≤ c
    simp at this; /-> this : 3 ≤ c -/ omega

end
end XXZ

/-! ## From the numerical facts to the claim -/
namespace XXZ
open Finset
noncomputable section
open Numerics (DM cap levels cls mX mT mZ mcount beta top psd NT NJ dim depth chain charge idx rP ra rk rs rz ptr start row
  stored place live chop amp tlen jl jr weight lower upper Qmax shortest mix)

lemma nK : Numerics.K = K := by rw [K_eq]; rfl
lemma nd : Numerics.d = K + 1 := by rw [Numerics.d, nK]
lemma nDelta : Numerics.Delta = anisotropy := by unfold Numerics.Delta anisotropy; norm_num
lemma npp : Numerics.pp = pp := by rw [Numerics.pp, nDelta, pp]
lemma nup : Numerics.up = up := by ext; /-> x✝¹ x✝ : ℕ  ⊢ Numerics.up x✝¹ x✝ = up x✝¹ x✝ -/ rw [Numerics.up, nK, up]
lemma nh : Numerics.h = h := by ext; /-> x✝³ x✝² x✝¹ x✝ : ℕ  ⊢ Numerics.h x✝³ x✝² x✝¹ x✝ = h x✝³ x✝² x✝¹ x✝ -/ rw [Numerics.h, nK, npp, nup, nDelta, h]
lemma nhp : Numerics.hp = hp := by
  ext j s t a b
  --> j s t a b : ℕ  ⊢ Numerics.hp j s t a b = hp j s t a b
  rw [Numerics.hp, nh, nK, nd]
  --> ⊢ (if j = 0 then if t = b then if s = a then 1 else 0 else 0 else if j = 1 then h (K - s) t (K - a) b else ∑ x ∈ range (K + 1), ∑ y ∈ range (K + 1), h (K - x) y (K - s) t * h (K - x) y (K - a) b) = hp j s t a b
  rcases j with _ | _ | j <;> simp [hp]

lemma ite_one {c : Prop} [Decidable c] : (if c then 1 else 0 : ℕ) = 1 ↔ c := by simp
lemma nnear (k s t : ℕ) : Numerics.near k s t = 0 ↔ ¬near k s t := by
  simp [Numerics.near, near]

/-! ### The martingale certificates -/

lemma sum_flat (m n : ℕ) (f : ℕ → ℕ → ℝ) : ∑ x ∈ range (m * n), f (x / n) (x % n) = ∑ a ∈ range m, ∑ b ∈ range n, f a b := by
  induction m with
  | zero => simp
  | succ m ih =>
    rw [Nat.succ_mul, sum_range_add, ih, sum_range_succ]
    congr 1
    refine sum_congr rfl fun b hb => ?_
    rw [mem_range] at hb
    rw [Nat.mul_add_mod_of_lt hb, add_comm, Nat.add_mul_div_right _ _ (by omega), Nat.div_eq_of_lt hb, zero_add]

lemma psd_null {n : ℕ} {M : ℕ → ℕ → ℝ} {m : ℕ → ℕ}
    (H : (∀ x < n, m x = 0 ∨ ∀ y < n, M x y + M y x = 0) ∧ psd n fun x y => M x y + if x = y then (m x : ℝ) else 0) : psd n M := by
  intro v
  let w := fun x => if m x = 0 then v x else 0
  have a : 0 ≤ ∑ x ∈ range n, ∑ y ∈ range n, w x * M x y * w y :=
    (H.2 w).trans_eq (sum_congr rfl fun x _ => sum_congr rfl fun y _ => by by_cases c : m x = 0 <;> simp [w, c])
  have s : ∀ v : ℕ → ℝ, 2 * ∑ x ∈ range n, ∑ y ∈ range n, v x * M x y * v y =
      ∑ x ∈ range n, ∑ y ∈ range n, v x * v y * (M x y + M y x) := fun v => by
    --> ⊢ 2 * ∑ x ∈ range n, ∑ y ∈ range n, v x * M x y * v y = ∑ x ∈ range n, ∑ y ∈ range n, v x * v y * (M x y + M y x)
    rw [two_mul]; nth_rw 2 [sum_comm]
    --> ⊢ … + ∑ y ∈ range n, ∑ x ∈ range n, v x * M x y * v y = …
    simp only [← sum_add_distrib]
    --> ⊢ ∑ x ∈ range n, ∑ x_1 ∈ range n, (v x * M x x_1 * v x_1 + v x_1 * M x_1 x * v x) = …
    exact sum_congr rfl fun _ _ => sum_congr rfl fun _ _ => by ring
  have : 2 * ∑ x ∈ range n, ∑ y ∈ range n, v x * M x y * v y = 2 * ∑ x ∈ range n, ∑ y ∈ range n, w x * M x y * w y := by
    rw [s, s]
    --> ⊢ ∑ x ∈ range n, ∑ y ∈ range n, v x * v y * (M x y + M y x) = ∑ x ∈ range n, ∑ y ∈ range n, w x * w y * (M x y + M y x)
    refine sum_congr rfl fun x hx => sum_congr rfl fun y hy => ?_
    --> x : ℕ;  hx : x ∈ range n;  y : ℕ;  hy : y ∈ range n
    --> ⊢ v x * v y * (M x y + M y x) = w x * w y * (M x y + M y x)
    rw [mem_range] at hx hy
    --> hx : x < n;  hy : y < n
    rcases H.1 x hx with c | c
    --> c : m x = 0
    · rcases H.1 y hy with e | e
      --> e : m y = 0
      · simp [w, c, e]
      --> e : ∀ y_1 < n, M y y_1 + M y_1 y = 0
      · simp [add_comm (M x y), e x hx]
    --> c : ∀ y < n, M x y + M y x = 0
    · simp [c y hy]
  linarith

lemma psd2 {m n : ℕ} (M : ℕ → ℕ → ℕ → ℕ → ℝ) (H : psd (m * n) fun x y => M (x / n) (x % n) (y / n) (y % n)) (v : ℕ → ℕ → ℝ) :
    0 ≤ ∑ s ∈ range m, ∑ i ∈ range n, ∑ t ∈ range m, ∑ j ∈ range n, v s i * M s i t j * v t j := by
  simp only [← sum_flat m n]
  --> ⊢ 0 ≤ ∑ x ∈ range (m * n), ∑ x_1 ∈ range (m * n), v (x / n) (x % n) * M (x / n) (x % n) (x_1 / n) (x_1 % n) * v (x_1 / n) (x_1 % n)
  exact H fun x => v (x / n) (x % n)

lemma bil (D : ℕ) (T T' : ℕ → ℕ → ℕ → ℝ) (y y' X : ℕ → ℕ → ℝ) :
    ∑ t ∈ R, ∑ i ∈ range D, ∑ b ∈ R, ∑ j ∈ range D, y t i * (∑ k ∈ range D, T t i k * ∑ l ∈ range D, X k l * T' b j l) * y' b j =
      ∑ k ∈ range D, ∑ l ∈ range D, push D T y k * X k l * push D T' y' l := by
  simp only [push, ← sum_product' R (range D)]
  --> ⊢ ∑ x ∈ R ×ˢ range D, ∑ x_1 ∈ R ×ˢ range D, (y x.1 x.2 * ∑ k ∈ range D, T x.1 x.2 k * ∑ l ∈ range D, X k l * T' x_1.1 x_1.2 l) * y' x_1.1 x_1.2 = ∑ x ∈ range D, ∑ x_1 ∈ range D, (∑ x_2 ∈ R ×ˢ range D, T x_2.1 x_2.2 x * y x_2.1 x_2.2) * X x x_1 * ∑ x ∈ R ×ˢ range D, T' x.1 x.2 x_1 * y' x.1 x.2
  simp only [mul_sum, sum_mul]
  --> ⊢ ∑ x ∈ R ×ˢ range D, ∑ x_1 ∈ R ×ˢ range D, ∑ x_2 ∈ range D, ∑ i ∈ range D, y x.1 x.2 * (T x.1 x.2 x_2 * (X x_2 i * T' x_1.1 x_1.2 i)) * y' x_1.1 x_1.2 = ∑ x ∈ range D, ∑ x_1 ∈ range D, ∑ x_2 ∈ R ×ˢ range D, ∑ i ∈ R ×ˢ range D, T i.1 i.2 x * y i.1 i.2 * X x x_1 * (T' x_2.1 x_2.2 x_1 * y' x_2.1 x_2.2)
  rw [sum_comm, sum_comm4]
  --> ⊢ ∑ c ∈ range D, ∑ d ∈ range D, ∑ a ∈ R ×ˢ range D, ∑ b ∈ R ×ˢ range D, y b.1 b.2 * (T b.1 b.2 c * (X c d * T' a.1 a.2 d)) * y' a.1 a.2 = …
  exact sum_congr rfl fun _ _ => sum_congr rfl fun _ _ => sum_congr rfl fun _ _ => sum_congr rfl fun _ _ => by ring

lemma sq_push (D c : ℕ) (T : ℕ → ℕ → ℕ → ℝ) (y : ℕ → ℕ → ℝ) :
    ∑ t ∈ R, ∑ i ∈ range D, ∑ b ∈ R, ∑ j ∈ range D, y t i * (∑ k ∈ range c, T t i k * T b j k) * y b j =
      ∑ k ∈ range c, push D T y k ^ 2 := by
  simp only [push, ← sum_product' R (range D)]
  --> ⊢ ∑ x ∈ R ×ˢ range D, ∑ x_1 ∈ R ×ˢ range D, (y x.1 x.2 * ∑ k ∈ range c, T x.1 x.2 k * T x_1.1 x_1.2 k) * y x_1.1 x_1.2 = ∑ x ∈ range c, (∑ x_1 ∈ R ×ˢ range D, T x_1.1 x_1.2 x * y x_1.1 x_1.2) ^ 2
  simp only [sq, mul_sum, sum_mul]
  --> ⊢ ∑ x ∈ R ×ˢ range D, ∑ x_1 ∈ R ×ˢ range D, ∑ i ∈ range c, y x.1 x.2 * (T x.1 x.2 i * T x_1.1 x_1.2 i) * y x_1.1 x_1.2 = ∑ x ∈ range c, ∑ x_1 ∈ R ×ˢ range D, ∑ i ∈ R ×ˢ range D, T i.1 i.2 x * y i.1 i.2 * (T x_1.1 x_1.2 x * y x_1.1 x_1.2)
  rw [sum_comm3]
  --> ⊢ ∑ c ∈ range c, ∑ a ∈ R ×ˢ range D, ∑ b ∈ R ×ˢ range D, y a.1 a.2 * (T a.1 a.2 c * T b.1 b.2 c) * y b.1 b.2 = …
  exact sum_congr rfl fun _ _ => sum_congr rfl fun _ _ => sum_congr rfl fun _ _ => by ring

lemma cls_lt (Q : ℕ) : cls Q < cap + K := by
  have := Nat.mod_lt (Q - cap) K_pos
  --> this : (Q - cap) % K < K
  rw [cls, nK]; /-> ⊢ (if Q < cap then Q else cap + (Q - cap) % K) < cap + K -/ split_ifs <;> omega

lemma cls_period {Q : ℕ} (hQ : cap ≤ Q) (i : ℕ) : cls (Q + K * i) = cls Q := by
  rw [cls, cls, nK, if_neg (by omega), if_neg (by omega), Nat.sub_add_comm hQ, Nat.add_mul_mod_self_left]

lemma cls_reduce (Q : ℕ) : ∃ Q' < cap + 2 * K, ∀ s ≤ K, cls (Q - s) = cls (Q' - s) := by
  induction Q using Nat.strong_induction_on with
  | _ Q ih =>
    --> ih : ∀ m < Q, ∃ Q' < cap + 2 * K, ∀ s ≤ K, cls (m - s) = cls (Q' - s)
    by_cases c : Q < cap + 2 * K
    --> c : Q < cap + 2 * K
    · exact ⟨Q, c, fun _ _ => rfl⟩
    --> c : ¬Q < cap + 2 * K
    obtain ⟨Q', a, b⟩ := ih (Q - K) (by have := K_pos; /-> this : 0 < K  ⊢ Q - K < Q -/ omega)
    --> Q' : ℕ;  a : Q' < cap + 2 * K;  b : ∀ s ≤ K, cls (Q - K - s) = cls (Q' - s)
    refine ⟨Q', a, fun s hs => ?_⟩
    --> s : ℕ;  hs : s ≤ K
    rw [← b s hs, ← cls_period (Q := Q - K - s) (by omega) 1]
    --> ⊢ cls (Q - s) = cls (Q - K - s + K * 1)
    congr 1; /-> ⊢ Q - s = Q - K - s + K * 1 -/ omega

lemma counts (F : Facts) {c : ℕ} (hc : c < top + 1) {n : ℕ} (hn : levels ≤ n) (Q : ℕ) :
    Count (n + 1) Q (beta c) (mcount c (cls (Q + 1))) := by
  obtain ⟨⟨f0, f1⟩, f2, f3, f4, -⟩ := F
  --> f0 : 0 < DM;  f1 : ∀ c < top + 1, ∀ s < Numerics.d, mX c 0 (cls (s + 1)) s 0 s 0 ≤ -beta c
  --> f2 : ∀ u < cap + Numerics.K, ∀ c < top + 1, ∀ n < levels + 1, (∀ x < Numerics.d * DM, Numerics.null1 c n u x = 0 ∨ ∀ y < Numerics.d * DM, Numerics.mnorm c n u x y + Numerics.mnorm c n u y x = 0) ∧ psd (Numerics.d * DM) fun x y => Numerics.mnorm c n u x y + if x = y then ↑(Numerics.null1 c n u x) else 0
  --> f3 : ∀ Q < cap + 2 * Numerics.K, ∀ c < top + 1, ∀ n < levels + 1, (∀ x < Numerics.d * Numerics.d * DM, Numerics.null2 c Q x = 0 ∨ ∀ y < Numerics.d * Numerics.d * DM, Numerics.mflat c n Q x y + Numerics.mflat c n Q y x = 0) ∧ psd (Numerics.d * Numerics.d * DM) fun x y => Numerics.mflat c n Q x y + if x = y then ↑(Numerics.null2 c Q x) else 0
  --> f4 : ∀ u < cap + Numerics.K, ∀ c < top + 1, psd (Numerics.d * DM) fun x y => mX c levels u (x / DM) (x % DM) (y / DM) (y % DM) + ∑ j ∈ range (mcount c u), mZ c u (x / DM) (x % DM) j * mZ c u (y / DM) (y % DM) j
  rw [nd] at f1 f2 f3 f4
  --> f1 : ∀ c < top + 1, ∀ s < K + 1, mX c 0 (cls (s + 1)) s 0 s 0 ≤ -beta c
  --> f2 : ∀ u < cap + Numerics.K, ∀ c < top + 1, ∀ n < levels + 1, (∀ x < (K + 1) * DM, Numerics.null1 c n u x = 0 ∨ ∀ y < (K + 1) * DM, …) ∧ psd ((K + 1) * DM) …
  --> f3 : ∀ Q < cap + 2 * Numerics.K, ∀ c < top + 1, ∀ n < levels + 1, (∀ x < (K + 1) * (K + 1) * DM, Numerics.null2 c Q x = 0 ∨ ∀ y < (K + 1) * (K + 1) * DM, …) ∧ psd ((K + 1) * (K + 1) * DM) …
  --> f4 : ∀ u < cap + Numerics.K, ∀ c < top + 1, psd ((K + 1) * DM) …
  rw [nK] at f2 f3 f4
  --> f2 : ∀ u < cap + K, …;  f3 : ∀ Q < cap + 2 * K, …;  f4 : ∀ u < cap + K, …
  have M : Martingale DM (beta c) (fun n Q => mT c (min n levels) (cls Q)) fun n Q => mX c (min n levels) (cls Q) := by
    refine ⟨f0, fun n Q y => ?_, fun s hs => by simpa using f1 c hc s hs, fun n Q y => ?_⟩
    --> hn : levels ≤ n✝;  y : ℕ → ℕ → ℝ
    --> ⊢ ∑ j ∈ range DM, push DM (mT c (min n levels) (cls Q)) y j ^ 2 ≤ ∑ s ∈ R, ∑ i ∈ range DM, y s i ^ 2
    · have := psd2 (fun s i t j => (if s = t ∧ i = j then 1 else 0) -
        ∑ k ∈ range DM, mT c (min n levels) (cls Q) s i k * mT c (min n levels) (cls Q) t j k)
        (psd_null (f2 _ (cls_lt Q) c hc (min n levels) (by omega))) y
      --> this : 0 ≤ ∑ s ∈ range (K + 1), ∑ i ∈ range DM, ∑ t ∈ range (K + 1), ∑ j ∈ range DM, y s i * ((if s = t ∧ i = j then 1 else 0) - ∑ k ∈ range DM, mT c (min n levels) (cls Q) s i k * mT c (min n levels) (cls Q) t j k) * y t j
      simp only [mul_sub, sub_mul, sum_sub_distrib, sq_push, sub_nonneg] at this
      --> this : ∑ k ∈ range DM, push DM (mT c (min n levels) (cls Q)) y k ^ 2 ≤ ∑ x ∈ range (K + 1), ∑ x_1 ∈ range DM, ∑ x_2 ∈ range (K + 1), ∑ x_3 ∈ range DM, (y x x_1 * if x = x_2 ∧ x_1 = x_3 then 1 else 0) * y x_2 x_3
      refine this.trans_eq (sum_congr rfl fun s hs => sum_congr rfl fun i hi => ?_)
      --> s : ℕ;  hs : s ∈ R;  i : ℕ;  hi : i ∈ range DM
      --> ⊢ ∑ x ∈ range (K + 1), ∑ x_1 ∈ range DM, (y s i * if s = x ∧ i = x_1 then 1 else 0) * y x x_1 = y s i ^ 2
      rw [sum_comm]
      --> ⊢ ∑ y_1 ∈ range DM, ∑ x ∈ range (K + 1), (y s i * if s = x ∧ i = y_1 then 1 else 0) * y x y_1 = y s i ^ 2
      simp only [ite_and, mul_ite, ite_mul, mul_zero, zero_mul, sum_ite_eq, hs, hi, if_true]; /-> ⊢ y s i * 1 * y s i = y s i ^ 2 -/ ring
    --> hn : levels ≤ n✝;  y : ℕ → ℕ → ℕ → ℝ
    --> ⊢ (qf DM (mX c (min (n + 1) levels) (cls Q)) fun s => push DM (mT c (min n levels) (cls (Q - s))) (y s)) ≤ ∑ s ∈ R, qf DM (mX c (min n levels) (cls (Q - s))) (y s) + ∑ i ∈ range DM, ∑ s ∈ R, ∑ t ∈ R, y s t i * ∑ a ∈ R, ∑ b ∈ R, h s t a b * y a b i
    · obtain ⟨Q', lt, e⟩ := cls_reduce Q
      --> Q' : ℕ;  lt : Q' < cap + 2 * K;  e : ∀ s ≤ K, cls (Q - s) = cls (Q' - s)
      have := psd2 (m := (K + 1) * (K + 1)) (n := DM)
        (fun x i z j => Numerics.mstep c (min n levels) Q' (x / (K + 1)) (x % (K + 1)) i (z / (K + 1)) (z % (K + 1)) j)
        (by have := psd_null (f3 Q' lt c hc (min n levels) (by omega)); unfold Numerics.mflat at this; /-> this : psd ((K + 1) * (K + 1) * DM) fun x y => Numerics.mstep c (min n levels) Q' (x / DM / Numerics.d) (x / DM % Numerics.d) (x % DM) (y / DM / Numerics.d) (y / DM % Numerics.d) (y % DM)  ⊢ psd ((K + 1) * (K + 1) * DM) fun x y => Numerics.mstep c (min n levels) Q' (x / DM / (K + 1)) (x / DM % (K + 1)) (x % DM) (y / DM / (K + 1)) (y / DM % (K + 1)) (y % DM) -/ rwa [nd] at this)
        fun x => y (x / (K + 1)) (x % (K + 1))
      --> this : 0 ≤ ∑ s ∈ range ((K + 1) * (K + 1)), ∑ i ∈ range DM, ∑ t ∈ range ((K + 1) * (K + 1)), ∑ j ∈ range DM, y (s / (K + 1)) (s % (K + 1)) i * Numerics.mstep c (min n levels) Q' (s / (K + 1)) (s % (K + 1)) i (t / (K + 1)) (t % (K + 1)) j * y (t / (K + 1)) (t % (K + 1)) j
      have k : 0 ≤ ∑ s ∈ R, ∑ t ∈ R, ∑ i ∈ range DM, ∑ a ∈ R, ∑ b ∈ R, ∑ j ∈ range DM,
          y s t i * Numerics.mstep c (min n levels) Q' s t i a b j * y a b j := by
        simpa only [← sum_flat (K + 1) (K + 1)] using this
      rw [← sub_nonneg, ← sum_comm3, qf, ← sum_add_distrib, ← sum_sub_distrib]
      --> ⊢ 0 ≤ ∑ x ∈ R, (qf DM (mX c (min n levels) (cls (Q - x))) (y x) + ∑ b ∈ R, ∑ c ∈ range DM, y x b c * ∑ a ∈ R, ∑ b_1 ∈ R, h x b a b_1 * y a b_1 c - ∑ i ∈ range DM, ∑ t ∈ R, ∑ j ∈ range DM, push DM (mT c (min n levels) (cls (Q - x))) (y x) i * mX c (min (n + 1) levels) (cls Q) x i t j * push DM (mT c (min n levels) (cls (Q - t))) (y t) j)
      refine k.trans_eq (sum_congr rfl fun s hs => ?_)
      --> s : ℕ;  hs : s ∈ R
      --> ⊢ ∑ t ∈ R, ∑ i ∈ range DM, ∑ a ∈ R, ∑ b ∈ R, ∑ j ∈ range DM, y s t i * Numerics.mstep c (min n levels) Q' s t i a b j * y a b j = qf DM (mX c (min n levels) (cls (Q - s))) (y s) + ∑ b ∈ R, ∑ c ∈ range DM, y s b c * ∑ a ∈ R, ∑ b_1 ∈ R, h s b a b_1 * y a b_1 c - ∑ i ∈ range DM, ∑ t ∈ R, ∑ j ∈ range DM, push DM (mT c (min n levels) (cls (Q - s))) (y s) i * mX c (min (n + 1) levels) (cls Q) s i t j * …
      simp only [Numerics.mstep, nh, ← e s (le_K hs), mul_sub, sub_mul, mul_add, add_mul, sum_sub_distrib, sum_add_distrib]
      refine congrArg₂ _ (congrArg₂ _ ?_ ?_) ?_
      --> ⊢ ∑ x ∈ R, ∑ x_1 ∈ range DM, ∑ x_2 ∈ R, ∑ x_3 ∈ R, ∑ x_4 ∈ range DM, (y s x x_1 * if s = x_2 then mX c (min n levels) (cls (Q - s)) x x_1 x_3 x_4 else 0) * y x_2 x_3 x_4 = …
      · refine sum_congr rfl fun t _ => sum_congr rfl fun i _ => ?_
        --> t : ℕ;  x✝¹ : t ∈ R;  i : ℕ;  x✝ : i ∈ range DM
        --> ⊢ ∑ x ∈ R, ∑ x_1 ∈ R, ∑ x_2 ∈ range DM, (y s t i * if s = x then mX c (min n levels) (cls (Q - s)) t i x_1 x_2 else 0) * y x x_1 x_2 = ∑ t_1 ∈ R, ∑ j ∈ range DM, y s t i * mX c (min n levels) (cls (Q - s)) t i t_1 j * y s t_1 j
        rw [sum_eq_single_of_mem s hs fun a _ ne => by simp [ne.symm]]; /-> ⊢ ∑ x ∈ R, ∑ x_1 ∈ range DM, (y s t i * if s = s then mX c (min n levels) (cls (Q - s)) t i x x_1 else 0) * y s x x_1 = … -/ simp only [if_true]
      --> ⊢ ∑ x ∈ R, ∑ x_1 ∈ range DM, ∑ x_2 ∈ R, ∑ x_3 ∈ R, ∑ x_4 ∈ range DM, (y s x x_1 * if x_1 = x_4 then h s x x_2 x_3 else 0) * y x_2 x_3 x_4 = …
      · refine sum_congr rfl fun t _ => sum_congr rfl fun i hi => ?_
        --> t : ℕ;  x✝ : t ∈ R;  i : ℕ;  hi : i ∈ range DM
        --> ⊢ ∑ x ∈ R, ∑ x_1 ∈ R, ∑ x_2 ∈ range DM, (y s t i * if i = x_2 then h s t x x_1 else 0) * y x x_1 x_2 = y s t i * ∑ a ∈ R, ∑ b ∈ R, h s t a b * y a b i
        simp only [mul_ite, ite_mul, mul_zero, zero_mul, sum_ite_eq, hi, if_true, mul_sum, mul_assoc]
      --> ⊢ ∑ x ∈ R, ∑ x_1 ∈ range DM, ∑ x_2 ∈ R, ∑ x_3 ∈ R, ∑ x_4 ∈ range DM, (y s x x_1 * ∑ x_5 ∈ range DM, mT c (min n levels) (cls (Q - s)) x x_1 x_5 * ∑ l ∈ range DM, mX c (min (min n levels + 1) levels) (cls Q') s x_5 x_2 l * mT c (min n levels) (cls (Q' - x_2)) x_3 x_4 l) * y x_2 x_3 x_4 = …
      · rw [sum_comm3, sum_comm (s := range DM)]
        refine sum_congr rfl fun a ha => ?_
        --> a : ℕ;  ha : a ∈ R  ⊢ (long)
        rw [← e a (le_K ha), show cls Q' = cls Q from (e 0 (by omega)).symm,
          show min (min n levels + 1) levels = min (n + 1) levels by omega]
        exact bil DM _ _ (y s) (y a) fun k l => mX c (min (n + 1) levels) (cls Q) s k a l
  refine M.count n Q _ (mZ c (cls (Q + 1))) fun y => ?_
  --> y : ℕ → ℕ → ℝ
  --> ⊢ 0 ≤ qf DM (mX c (min n levels) (cls (Q + 1))) y + ∑ j ∈ range (mcount c (cls (Q + 1))), push DM (mZ c (cls (Q + 1))) y j ^ 2
  have := psd2 (fun s i t j => mX c levels (cls (Q + 1)) s i t j + ∑ k ∈ range (mcount c (cls (Q + 1))),
    mZ c (cls (Q + 1)) s i k * mZ c (cls (Q + 1)) t j k) (f4 _ (cls_lt (Q + 1)) c hc) y
  --> this : 0 ≤ ∑ s ∈ range (K + 1), ∑ i ∈ range DM, ∑ t ∈ range (K + 1), ∑ j ∈ range DM, y s i * (mX c levels (cls (Q + 1)) s i t j + ∑ k ∈ range (mcount c (cls (Q + 1))), mZ c (cls (Q + 1)) s i k * mZ c (cls (Q + 1)) t j k) * y t j
  simp only [mul_add, add_mul, sum_add_distrib, sq_push] at this
  --> this : 0 ≤ ∑ x ∈ range (K + 1), ∑ x_1 ∈ range DM, ∑ x_2 ∈ range (K + 1), ∑ x_3 ∈ range DM, y x x_1 * mX c levels (cls (Q + 1)) x x_1 x_2 x_3 * y x_2 x_3 + ∑ k ∈ range (mcount c (cls (Q + 1))), push DM (mZ c (cls (Q + 1))) y k ^ 2
  rw [min_eq_right hn]; /-> ⊢ 0 ≤ qf DM (mX c levels (cls (Q + 1))) y + … -/ exact this

/-! ### The tables of moments -/

def nPiece (get : ℕ → ℝ) (t l j x y u v : ℕ) : ℝ := ∑ z ∈ range Numerics.d, if live l z (charge t u) (charge t v) = 1 then
  get (place t l z (z + charge t v - charge t u) u v) * Numerics.hp j (Numerics.K - x) z (Numerics.K - y) (z + charge t v - charge t u) else 0
def nRun (get : ℕ → ℝ) (t a z n o : ℕ) : ℝ :=
  ∑ j ∈ range n, Numerics.val (Numerics.first t z a + j) * get (o + idx (Numerics.first t z a + j))
def bE (get : ℕ → ℝ) (t a k s z b : ℕ) : ℝ := (if k = 2 ∧ s = z ∧ a = b then 0.5 else 1) *
  ((if s = z then nPiece get (t - 1) k 0 s z a b else 0) + (if k = 0 then 0 else nPiece get (t - 1) 0 k s z a b) +
    (if k = 2 then nPiece get (t - 1) 1 1 s z a b + nPiece get (t - 1) 1 1 z s b a else 0))
def bF (get : ℕ → ℝ) (t a k s _z b : ℕ) : ℝ :=
  ∑ z ∈ range Numerics.d, nRun get t a z (Numerics.terms t a k s z b) (row (3 * t) b k s z)
def bG (get : ℕ → ℝ) (t a k s z b : ℕ) : ℝ :=
  if depth t = 0 then Numerics.tail (chain t) a b k s z else nRun get t a s (Numerics.count t s a) (row (3 * t + 1) b k z 0) +
    if k = 2 then nRun get t b z (Numerics.count t z b) (row (3 * t + 1) a k s 0) else 0
def decoded (f : ℕ → ℕ → ℕ → ℕ → ℕ → ℕ → ℝ) (i : ℕ) : ℝ :=
  let r := Numerics.find i
  chop r (i - ptr r) (f (rP r / 3) (ra r) (rk r) (rs r) (rz r) (i - ptr r))
def bAny (p : ℕ) (get : ℕ → ℝ) (t a k s z b : ℕ) : ℝ :=
  if p % 3 = 0 then bE get t a k s z b else if p % 3 = 1 then bF get t a k s z b else bG get t a k s z b
def body0 (get : ℕ → ℝ) := decoded (bE get)
def body1 (get : ℕ → ℝ) := decoded (bF get)
def body2 (get : ℕ → ℝ) := decoded (bG get)
def body (get : ℕ → ℝ) (i : ℕ) := decoded (bAny (rP (Numerics.find i)) get) i

def Mono : Prop := ∀ p q, p ≤ q → q ≤ 3 * NT → start p ≤ start q

/-- Each phase of `Z` before `P` is computed from the one before it. -/
def Good (Z : ℕ → ℝ) (P : ℕ) : Prop := P ≤ 3 * NT → ∀ p < P, ∀ i, start p ≤ i → i < start (p + 1) → rP (Numerics.find i) = p →
  ∃ get, Z i = body get i ∧ ∀ j, start (p - 1) ≤ j → j < start p → get j = Z j

lemma good0 (_ : Mono) : Good Numerics.mem0 0 := fun _ _ h => absurd h (by omega)

lemma Good.extend {Z Y : ℕ → ℝ} {P Q : ℕ} (G : Good Z P) (mono : Mono) (le : P ≤ Q) (same : ∀ i < start P, Y i = Z i)
    (new : Q ≤ 3 * NT → ∀ p < Q, P ≤ p → ∀ i, start p ≤ i → rP (Numerics.find i) = p →
      ∃ get, Y i = body get i ∧ ∀ j, start (p - 1) ≤ j → j < start p → get j = Y j) : Good Y Q := by
  intro hQ p hp i a b c
  --> hQ : Q ≤ 3 * NT;  p : ℕ;  hp : p < Q;  i : ℕ;  a : start p ≤ i;  b : i < start (p + 1)
  --> c : rP (Numerics.find i) = p
  --> ⊢ ∃ get, Y i = body get i ∧ ∀ (j : ℕ), start (p - 1) ≤ j → j < start p → get j = Y j
  by_cases e : p < P
  --> e : p < P
  · obtain ⟨get, x, y⟩ := G (by omega) p e i a b c
    --> get : ℕ → ℝ;  x : Z i = body get i;  y : ∀ (j : ℕ), start (p - 1) ≤ j → j < start p → get j = Z j
    have := mono (p + 1) P e (by omega)
    --> this : start (p + 1) ≤ start P
    exact ⟨get, (same i (by omega)).trans x, fun j u v => (y j u v).trans (same j (by omega)).symm⟩
  --> e : ¬p < P
  · exact new hQ p hp (by omega) i a c

lemma Good.one {Z Y Z' T T' : ℕ → ℝ} {P P' o o' : ℕ} (G : Good Z P) (mono : Mono) (ho : o = start P) (ho' : o' = start P')
    (lt : P' < P) (hZ : ∀ i, Z i = if i < o' then Z' i else T' (i - o')) (hY : ∀ i, Y i = if i < o then Z i else T (i - o))
    (f : (ℕ → ℝ) → ℕ → ℝ) (hf : ∀ get, decoded (bAny P get) = f get)
    (hT : ∀ i, T i = f (fun j => T' (j - o')) (o + i)) : Good Y (P + 1) := by
  refine G.extend mono (by omega) (fun i hi => by rw [hY, if_pos (by omega)]) fun hQ p a b i c e => ?_
  --> hQ : P + 1 ≤ 3 * NT;  p : ℕ;  a : p < P + 1;  b : P ≤ p;  i : ℕ;  c : start p ≤ i
  --> e : rP (Numerics.find i) = p
  --> ⊢ ∃ get, Y i = body get i ∧ ∀ (j : ℕ), start (p - 1) ≤ j → j < start p → get j = Y j
  obtain rfl : p = P := by omega
  have := mono P' (p - 1) (by omega) (by omega)
  --> this : start P' ≤ start (p - 1)
  refine ⟨fun j => T' (j - o'), ?_, fun j u v => ?_⟩
  --> ⊢ Y i = body (fun j => T' (j - o')) i
  · rw [hY, if_neg (by omega), hT, show o + (i - o) = i by omega, body, e, hf]
  --> j : ℕ;  u : start (p - 1) ≤ j;  v : j < start p  ⊢ (fun j => T' (j - o')) j = Y j
  · rw [hY, if_pos (by omega), hZ, if_neg (by omega)]

lemma Good.many {Z Y T : ℕ → ℝ} {P Q o : ℕ} (G : Good Z P) (mono : Mono) (ho : o = start P) (le : P ≤ Q)
    (hY : ∀ i, Y i = if i < o then Z i else T (i - o))
    (hT : ∀ i, T i = body (fun j => if j < o then Z j else if j - o < i then T (j - o) else 0) (o + i)) : Good Y Q := by
  refine G.extend mono le (fun i hi => by rw [hY, if_pos (by omega)]) fun hQ p a b i c _ => ?_
  --> hQ : Q ≤ 3 * NT;  p : ℕ;  a : p < Q;  b : P ≤ p;  i : ℕ;  c : start p ≤ i
  --> x✝ : rP (Numerics.find i) = p
  --> ⊢ ∃ get, Y i = body get i ∧ ∀ (j : ℕ), start (p - 1) ≤ j → j < start p → get j = Y j
  have := mono P p b (by omega)
  --> this : start P ≤ start p
  refine ⟨_, by rw [hY, if_neg (by omega), hT, show o + (i - o) = i by omega], fun j _ v => ?_⟩
  --> j : ℕ;  x✝ : start (p - 1) ≤ j;  v : j < start p
  --> ⊢ (if j < o then Z j else if j - o < i - o then T (j - o) else 0) = Y j
  rw [hY]
  --> ⊢ (if j < o then Z j else if j - o < i - o then T (j - o) else 0) = if j < o then Z j else T (j - o)
  split_ifs <;> first | rfl | omega

lemma read (G : Good Numerics.mem (3 * NT)) {p a k s z b : ℕ} (hp : p < 3 * NT) (st : stored p a k s z b = 1) :
    ∃ get, Numerics.mem (row p a k s z + b) = bAny p get (p / 3) a k s z b ∧
      ∀ q, q + 1 = p → ∀ {a k s z b}, stored q a k s z b = 1 → get (row q a k s z + b) = Numerics.mem (row q a k s z + b) := by
  obtain ⟨e1, e2, e3, e4, e5, e6, e7, e8⟩ := ite_one.1 st
  --> e1 : start p ≤ row p a k s z + b;  e2 : row p a k s z + b < start (p + 1)
  --> e3 : rP (Numerics.find (row p a k s z + b)) = p;  e4 : ra (Numerics.find (row p a k s z + b)) = a
  --> e5 : rk (Numerics.find (row p a k s z + b)) = k;  e6 : rs (Numerics.find (row p a k s z + b)) = s
  --> e7 : rz (Numerics.find (row p a k s z + b)) = z
  --> e8 : row p a k s z + b - ptr (Numerics.find (row p a k s z + b)) = b
  obtain ⟨get, x, y⟩ := G le_rfl p hp _ e1 e2 e3
  --> get : ℕ → ℝ;  x : Numerics.mem (row p a k s z + b) = body get (row p a k s z + b)
  --> y : ∀ (j : ℕ), start (p - 1) ≤ j → j < start p → get j = Numerics.mem j
  refine ⟨get, ?_, ?_⟩
  --> ⊢ Numerics.mem (row p a k s z + b) = bAny p get (p / 3) a k s z b
  · simp only [x, body, decoded, e3, e4, e5, e6, e7, e8, chop, add_sub_cancel_right]
  --> ⊢ ∀ (q : ℕ), q + 1 = p → ∀ {a k s z b : ℕ}, stored q a k s z b = 1 → get (row q a k s z + b) = Numerics.mem (row q a k s z + b)
  · rintro q rfl a k s z b st
    --> q : ℕ;  hp : q + 1 < 3 * NT;  st✝ : stored (q + 1) a✝ k✝ s✝ z✝ b✝ = 1
    --> e1 : start (q + 1) ≤ row (q + 1) a✝ k✝ s✝ z✝ + b✝
    --> e2 : row (q + 1) a✝ k✝ s✝ z✝ + b✝ < start (q + 1 + 1)
    --> e3 : rP (Numerics.find (row (q + 1) a✝ k✝ s✝ z✝ + b✝)) = q + 1
    --> e4 : ra (Numerics.find (row (q + 1) a✝ k✝ s✝ z✝ + b✝)) = a✝
    --> e5 : rk (Numerics.find (row (q + 1) a✝ k✝ s✝ z✝ + b✝)) = k✝
    --> e6 : rs (Numerics.find (row (q + 1) a✝ k✝ s✝ z✝ + b✝)) = s✝
    --> e7 : rz (Numerics.find (row (q + 1) a✝ k✝ s✝ z✝ + b✝)) = z✝
    --> e8 : row (q + 1) a✝ k✝ s✝ z✝ + b✝ - ptr (Numerics.find (row (q + 1) a✝ k✝ s✝ z✝ + b✝)) = b✝
    --> x : Numerics.mem (row (q + 1) a✝ k✝ s✝ z✝ + b✝) = body get (row (q + 1) a✝ k✝ s✝ z✝ + b✝)
    --> y : ∀ (j : ℕ), start (q + 1 - 1) ≤ j → j < start (q + 1) → get j = Numerics.mem j
    --> st : stored q a k s z b = 1
    exact y _ (ite_one.1 st).1 (ite_one.1 st).2.1

def gdata (Z : ℕ → ℝ) (t : ℕ) : Data := fun a b k s z =>
  if charge t a + z = charge t b + s ∧ near (2 - k) s z then Z (place t k s z a b) else 0

lemma collapse (Z : ℕ → ℝ) (t a b k : ℕ) (φ : ℕ → ℕ → ℝ) : ∑ s ∈ R, ∑ z ∈ R, gdata Z t a b k s z * φ s z =
    ∑ s ∈ R, if live k s (charge t a) (charge t b) = 1 then
      Z (place t k s (s + charge t b - charge t a) a b) * φ s (s + charge t b - charge t a) else 0 := by
  refine sum_congr rfl fun s _ => ?_
  --> s : ℕ;  x✝ : s ∈ R
  --> ⊢ ∑ z ∈ R, gdata Z t a b k s z * φ s z = if live k s (charge t a) (charge t b) = 1 then Z (place t k s (s + charge t b - charge t a) a b) * φ s (s + charge t b - charge t a) else 0
  simp only [live, ite_one, nd, gdata, near]
  --> ⊢ ∑ z ∈ R, (if charge t a + z = charge t b + s ∧ s ≤ z + (2 - k) ∧ z ≤ s + (2 - k) then Z (place t k s z a b) else 0) * φ s z = if charge t a ≤ s + charge t b ∧ s + charge t b - charge t a < K + 1 ∧ charge t a ≤ charge t b + (2 - k) ∧ charge t b ≤ charge t a + (2 - k) then … else 0
  split_ifs with c
  --> c : charge t a ≤ s + charge t b ∧ s + charge t b - charge t a < K + 1 ∧ charge t a ≤ charge t b + (2 - k) ∧ charge t b ≤ charge t a + (2 - k)
  --> ⊢ ∑ z ∈ R, (if charge t a + z = charge t b + s ∧ s ≤ z + (2 - k) ∧ z ≤ s + (2 - k) then Z (place t k s z a b) else 0) * φ s z = Z (place t k s (s + charge t b - charge t a) a b) * φ s (s + charge t b - charge t a)
  · rw [sum_eq_single_of_mem (s + charge t b - charge t a) (mem_range.2 c.2.1), if_pos (by omega)]
    --> ⊢ ∀ b_1 ∈ range (K + 1), b_1 ≠ s + charge t b - charge t a → (if charge t a + b_1 = charge t b + s ∧ s ≤ b_1 + (2 - k) ∧ b_1 ≤ s + (2 - k) then Z (place t k s b_1 a b) else 0) * φ s b_1 = 0
    intro z _ ne; /-> z : ℕ;  a✝ : z ∈ range (K + 1);  ne : z ≠ s + charge t b - charge t a  ⊢ (if charge t a + z = charge t b + s ∧ s ≤ z + (2 - k) ∧ z ≤ s + (2 - k) then Z (place t k s z a b) else 0) * φ s z = 0 -/ rw [if_neg (by omega), zero_mul]
  --> c : ¬(charge t a ≤ s + charge t b ∧ s + charge t b - charge t a < K + 1 ∧ charge t a ≤ charge t b + (2 - k) ∧ charge t b ≤ charge t a + (2 - k))
  --> ⊢ ∑ z ∈ R, (if charge t a + z = charge t b + s ∧ s ≤ z + (2 - k) ∧ z ≤ s + (2 - k) then Z (place t k s z a b) else 0) * φ s z = 0
  · exact sum_eq_zero fun z hz => by have := le_K hz; /-> z : ℕ;  hz : z ∈ R;  this : z ≤ K -/ rw [if_neg (by omega), zero_mul]

lemma nPiece_eq (Z : ℕ → ℝ) (t l j x y a b : ℕ) : nPiece Z t l j x y a b = piece j x y (gdata Z t a b l) := by
  rw [piece, collapse, nPiece, nhp, nd, nK]

lemma bE_eq (Z : ℕ → ℝ) (t a k s z b : ℕ) : bE Z (t + 1) a k s z b =
    (if k = 2 ∧ s = z ∧ a = b then 0.5 else 1) * EF (gdata Z t a b) (gdata Z t b a) k s z := by
  simp only [bE, EF, nPiece_eq, Nat.add_sub_cancel]
  congr 3
  --> ⊢ (if s = z then piece 0 s z (gdata Z t a b k) else 0) = if s = z then tr (gdata Z t a b k) else 0
  refine if_ctx_congr Iff.rfl (fun e => sum_congr rfl fun x hx => ?_) fun _ => rfl
  --> e : s = z;  x : ℕ;  hx : x ∈ R
  --> ⊢ ∑ b_1 ∈ R, gdata Z t a b k x b_1 * hp 0 (K - s) x (K - z) b_1 = gdata Z t a b k x x
  simp only [e, hp, if_true, mul_ite, mul_one, mul_zero, sum_ite_eq, hx]

lemma ntrace (t a b k : ℕ) : Numerics.trace t a b k = tr (gdata Numerics.mem t a b k) := by
  by_cases c : charge t a = charge t b <;> simp [Numerics.trace, tr, gdata, near, c, nd]

lemma njac (c v m x : ℕ) : Numerics.jac c v m x = jac m (amp c v) x := by
  rw [Numerics.jac, Numerics.jleft, Numerics.jright, Numerics.jhop, npp, nK, nDelta, jac]
lemma ntsum (c v n k : ℕ) : Numerics.tsum c v n k = tailSums n (amp c v) k := by
  simp only [Numerics.tsum, njac, tailSums]
lemma ntail (c i j k s t : ℕ) : Numerics.tail c i j k s t = tailOf (tlen c) (amp c 0) i j k s t := by
  simp only [Numerics.tail, njac, Numerics.full, ntsum]; /-> ⊢ (((if k = 2 then Numerics.edge 0 (jac (tlen c + 1) (amp c 0) 0) i s else Numerics.edge 1 (amp c 0 0) i s) * if k = 0 then Numerics.edge 1 (amp c 0 0) j t else Numerics.edge 0 (jac (tlen c + 1) (amp c 0) 0) j t) + (if i = 0 ∨ j = 0 then 0 else tailSums (tlen c) (amp c 0) k) * if t = 0 then if s = 0 then 1 else 0 else 0) = tailOf (tlen c) (amp c 0) i j k s t -/ rfl
lemma amp_zero (c x : ℕ) (e : tlen c ≤ x) : amp c 0 x = 0 := by simp [amp, e]

structure Layout : Prop where
  mono : Mono
  root : ∀ t < NT, depth t = 0 → dim t = 2 ∧ charge t 0 = 0 ∧ charge t 1 = 1
  next : ∀ t < NT, depth t ≠ 0 → 0 < t ∧ depth t = depth (t - 1) + 1 ∧ chain t = chain (t - 1)
  entry : ∀ t < NT, depth t ≠ 0 → ∀ a < dim t, ∀ s < K + 1, ∀ j < Numerics.count t s a,
    idx (Numerics.first t s a + j) < dim (t - 1) ∧ charge (t - 1) (idx (Numerics.first t s a + j)) + s = charge t a
  s0 : ∀ t < NT, depth t ≠ 0 → ∀ a < dim (t - 1), ∀ b < dim (t - 1), ∀ k < 3, ∀ s ∈ R, ∀ z ∈ R,
    charge (t - 1) a + s = charge (t - 1) b + z → near k s z → k < 2 ∨ s < z ∨ s = z ∧ b ≤ a → stored (3 * t) a k s z b = 1
  s1 : ∀ t < NT, depth t ≠ 0 → ∀ a < dim t, ∀ b < dim (t - 1), ∀ k < 3, ∀ s ∈ R,
    charge (t - 1) b + s = charge t a → stored (3 * t + 1) a k s 0 b = 1
  s2 : ∀ t < NT, ∀ a < dim t, ∀ b < dim t, ∀ k < 3, ∀ s ∈ R, ∀ z ∈ R,
    charge t a + z = charge t b + s → near (2 - k) s z → k = 1 ∨ a ≤ b → stored (3 * t + 2) a k s z b = 1
  terms : ∀ t < NT, depth t ≠ 0 → ∀ a < dim t, ∀ z < K + 1, ∀ b < dim (t - 1), ∀ k s j, j < Numerics.terms t a k s z b ↔
    j < Numerics.count t z a ∧ near k s z ∧ (k < 2 ∨ s < z ∨ s = z ∧ idx (Numerics.first t z a + j) ≤ b)

lemma layout (F : Facts) : Layout := by
  obtain ⟨-, -, -, -, f0, f1, f2, f3, f4, f5, f6, -⟩ := F
  --> f0 : ∀ P < 3 * NT, start P ≤ start (P + 1)
  --> f1 : ∀ t < NT, if depth t = 0 then dim t = 2 ∧ charge t 0 = 0 ∧ charge t 1 = 1 else 0 < t ∧ depth t = depth (t - 1) + 1 ∧ chain t = chain (t - 1)
  --> f2 : ∀ t < NT, depth t = 0 ∨ ∀ a < dim t, ∀ s < Numerics.d, ∀ j < Numerics.count t s a, idx (Numerics.first t s a + j) < dim (t - 1) ∧ charge (t - 1) (idx (Numerics.first t s a + j)) + s = charge t a
  --> f3 : ∀ t < NT, depth t = 0 ∨ ∀ a < dim (t - 1), ∀ b < dim (t - 1), Numerics.stored0 t a b (charge (t - 1) a) (charge (t - 1) b) = 0
  --> f4 : ∀ t < NT, depth t = 0 ∨ ∀ a < dim t, ∀ b < dim (t - 1), Numerics.stored1 t a b (charge t a) (charge (t - 1) b) = 0
  --> f5 : ∀ t < NT, ∀ a < dim t, ∀ b < dim t, Numerics.stored2 t a b (charge t a) (charge t b) = 0
  --> f6 : ∀ t < NT, depth t = 0 ∨ ∀ a < dim t, ∀ s < Numerics.d, (∀ j < Numerics.count t s a - 1, idx (Numerics.first t s a + j) ≤ idx (Numerics.first t s a + (j + 1))) ∧ ∀ b < dim (t - 1), Numerics.sorted (Numerics.first t s a) (Numerics.count t s a) (Numerics.upto t s a b) b = 1
  have z : ∀ {c : Prop} [Decidable c], (if c then 0 else 1 : ℕ) = 0 → c := by simp
  refine ⟨fun p q le => ?_, fun t ht e => by simpa [e] using f1 t ht, fun t ht e => by simpa only [if_neg e] using f1 t ht,
    fun t ht e => nd ▸ (f2 t ht).resolve_left e, fun t ht e a ha b hb k hk s hs x hx c n o => ?_,
    fun t ht e a ha b hb k hk s hs c => ?_, fun t ht a ha b hb k hk s hs x hx c n o => ?_,
    fun t ht e a ha x hx b hb k s j => ?_⟩
  --> p q : ℕ;  le : p ≤ q  ⊢ q ≤ 3 * NT → start p ≤ start q
  · induction le with
    --> ⊢ p ≤ 3 * NT → start p ≤ start p
    | refl => exact fun _ => le_rfl
    --> a✝ : p.le m✝;  ih : m✝ ≤ 3 * NT → start p ≤ start m✝  ⊢ m✝.succ ≤ 3 * NT → start p ≤ start m✝.succ
    | step _ ih => exact fun e => (ih (by omega)).trans (f0 _ e)
  --> t : ℕ;  ht : t < NT;  e : depth t ≠ 0;  a : ℕ;  ha : a < dim (t - 1);  b : ℕ;  hb : b < dim (t - 1)
  --> k : ℕ;  hk : k < 3;  s : ℕ;  hs : s ∈ R;  x : ℕ;  hx : x ∈ R
  --> c : charge (t - 1) a + s = charge (t - 1) b + x;  n : near k s x;  o : k < 2 ∨ s < x ∨ s = x ∧ b ≤ a
  --> ⊢ stored (3 * t) a k s x b = 1
  · have := (f3 t ht).resolve_left e a ha b hb
    --> this : Numerics.stored0 t a b (charge (t - 1) a) (charge (t - 1) b) = 0
    simp only [Numerics.stored0, sum_eq_zero_iff, nd, nnear] at this
    --> this : ∀ i ∈ range 3, ∀ i_1 ∈ range (K + 1), ∀ i_2 ∈ range (K + 1), (if charge (t - 1) a + i_1 ≠ charge (t - 1) b + i_2 ∨ ¬near i i_1 i_2 ∨ ¬(i < 2 ∨ i_1 < i_2 ∨ i_1 = i_2 ∧ b ≤ a) ∨ stored (3 * t) a i i_1 i_2 b = 1 then 0 else 1) = 0
    exact (((z (this k (mem_range.2 hk) s hs x hx)).resolve_left (not_not.2 c)).resolve_left (not_not.2 n)).resolve_left (not_not.2 o)
  --> t : ℕ;  ht : t < NT;  e : depth t ≠ 0;  a : ℕ;  ha : a < dim t;  b : ℕ;  hb : b < dim (t - 1);  k : ℕ
  --> hk : k < 3;  s : ℕ;  hs : s ∈ R;  c : charge (t - 1) b + s = charge t a
  --> ⊢ stored (3 * t + 1) a k s 0 b = 1
  · have := (f4 t ht).resolve_left e a ha b hb
    --> this : Numerics.stored1 t a b (charge t a) (charge (t - 1) b) = 0
    simp only [Numerics.stored1, sum_eq_zero_iff, nd] at this
    --> this : ∀ i ∈ range 3, ∀ i_1 ∈ range (K + 1), (if charge (t - 1) b + i_1 ≠ charge t a ∨ stored (3 * t + 1) a i i_1 0 b = 1 then 0 else 1) = 0
    exact (z (this k (mem_range.2 hk) s hs)).resolve_left (not_not.2 c)
  --> t : ℕ;  ht : t < NT;  a : ℕ;  ha : a < dim t;  b : ℕ;  hb : b < dim t;  k : ℕ;  hk : k < 3;  s : ℕ
  --> hs : s ∈ R;  x : ℕ;  hx : x ∈ R;  c : charge t a + x = charge t b + s;  n : near (2 - k) s x
  --> o : k = 1 ∨ a ≤ b  ⊢ stored (3 * t + 2) a k s x b = 1
  · have := f5 t ht a ha b hb
    --> this : Numerics.stored2 t a b (charge t a) (charge t b) = 0
    simp only [Numerics.stored2, sum_eq_zero_iff, nd, nnear] at this
    --> this : ∀ i ∈ range 3, ∀ i_1 ∈ range (K + 1), ∀ i_2 ∈ range (K + 1), (if charge t a + i_2 ≠ charge t b + i_1 ∨ ¬near (2 - i) i_1 i_2 ∨ ¬(i = 1 ∨ a ≤ b) ∨ stored (3 * t + 2) a i i_1 i_2 b = 1 then 0 else 1) = 0
    exact (((z (this k (mem_range.2 hk) s hs x hx)).resolve_left (not_not.2 c)).resolve_left (not_not.2 n)).resolve_left (not_not.2 o)
  --> t : ℕ;  ht : t < NT;  e : depth t ≠ 0;  a : ℕ;  ha : a < dim t;  x : ℕ;  hx : x < K + 1;  b : ℕ
  --> hb : b < dim (t - 1);  k s j : ℕ
  --> ⊢ j < Numerics.terms t a k s x b ↔ j < Numerics.count t x a ∧ near k s x ∧ (k < 2 ∨ s < x ∨ s = x ∧ idx (Numerics.first t x a + j) ≤ b)
  · obtain ⟨up, cut⟩ := (f6 t ht).resolve_left e a ha x (nd ▸ hx)
    --> up : ∀ j < Numerics.count t x a - 1, idx (Numerics.first t x a + j) ≤ idx (Numerics.first t x a + (j + 1))
    --> cut : ∀ b < dim (t - 1), Numerics.sorted (Numerics.first t x a) (Numerics.count t x a) (Numerics.upto t x a b) b = 1
    obtain ⟨c1, c2, c3⟩ := ite_one.1 (cut b hb)
    --> c1 : Numerics.upto t x a b ≤ Numerics.count t x a
    --> c2 : Numerics.upto t x a b = 0 ∨ idx (Numerics.first t x a + (Numerics.upto t x a b - 1)) ≤ b
    --> c3 : Numerics.upto t x a b = Numerics.count t x a ∨ b < idx (Numerics.first t x a + Numerics.upto t x a b)
    have mono : ∀ i j, i ≤ j → j < Numerics.count t x a → idx (Numerics.first t x a + i) ≤ idx (Numerics.first t x a + j) := by
      intro i j le
      --> i : ℕ;  le : i ≤ j
      induction le with
      --> ⊢ i < Numerics.count t x a → idx (Numerics.first t x a + i) ≤ idx (Numerics.first t x a + i)
      | refl => exact fun _ => le_rfl
      --> a✝ : i.le m✝
      --> ih : m✝ < Numerics.count t x a → idx (Numerics.first t x a + i) ≤ idx (Numerics.first t x a + m✝)
      --> ⊢ m✝.succ < Numerics.count t x a → idx (Numerics.first t x a + i) ≤ idx (Numerics.first t x a + m✝.succ)
      | step _ ih => exact fun e => (ih (by omega)).trans (up _ (by omega))
    have m1 := mono j (Numerics.upto t x a b - 1)
    --> m1 : j ≤ Numerics.upto t x a b - 1 → Numerics.upto t x a b - 1 < Numerics.count t x a → idx (Numerics.first t x a + j) ≤ idx (Numerics.first t x a + (Numerics.upto t x a b - 1))
    have m2 := mono (Numerics.upto t x a b) j
    --> m2 : Numerics.upto t x a b ≤ j → j < Numerics.count t x a → idx (Numerics.first t x a + Numerics.upto t x a b) ≤ idx (Numerics.first t x a + j)
    simp only [Numerics.terms, nnear, near]
    --> ⊢ (j < if ¬(s ≤ x + k ∧ x ≤ s + k) then 0 else if k < 2 ∨ s < x then Numerics.count t x a else if s = x then Numerics.upto t x a b else 0) ↔ j < Numerics.count t x a ∧ (s ≤ x + k ∧ x ≤ s + k) ∧ …
    split_ifs <;> omega

/-- The stored half of the data `g` of cut `t` is in `Z`. -/
def Holds (Z : ℕ → ℝ) (t : ℕ) (g : Data) : Prop := ∀ a < dim t, ∀ b < dim t, ∀ k < 3, ∀ s ∈ R, ∀ z ∈ R, near (2 - k) s z → k = 1 ∨ a ≤ b →
  g a b k s z = if charge t a + z = charge t b + s then Z (row (3 * t + 2) a k s z + b) else 0

lemma Holds.fits {Z : ℕ → ℝ} {t n : ℕ} {g : Data} {u : ℕ → Vec} (H : Holds Z t g) (F : Fits n (dim t) u g) :
    Fits n (dim t) u (gdata Z t) := by
  intro a ha b hb
  --> a : ℕ;  ha : a < dim t;  b : ℕ;  hb : b < dim t  ⊢ Agree n (u a) (u b) (gdata Z t a b)
  have e : ∀ k < 3, ∀ s ∈ R, ∀ z ∈ R, near (2 - k) s z →
      gdata Z t a b k s z = if k = 1 ∨ a ≤ b then g a b k s z else g b a k z s := by
    intro k hk s hs z hz c
    --> k : ℕ;  hk : k < 3;  s : ℕ;  hs : s ∈ R;  z : ℕ;  hz : z ∈ R;  c : near (2 - k) s z
    by_cases o : k = 1 ∨ a ≤ b
    --> o : k = 1 ∨ a ≤ b
    · rw [if_pos o, H a ha b hb k hk s hs z hz c o, gdata, place, if_pos o]
      --> ⊢ (if charge t a + z = charge t b + s ∧ near (2 - k) s z then Z (row (3 * t + 2) a k s z + b) else 0) = if charge t a + z = charge t b + s then Z (row (3 * t + 2) a k s z + b) else 0
      exact if_congr (and_iff_left c) rfl rfl
    --> o : ¬(k = 1 ∨ a ≤ b)
    · rw [if_neg o, H b hb a ha k hk z hz s hs c.symm (by omega), gdata, place, if_neg o]
      --> ⊢ (if charge t a + z = charge t b + s ∧ near (2 - k) s z then Z (row (3 * t + 2) b k z s + a) else 0) = if charge t b + s = charge t a + z then Z (row (3 * t + 2) b k z s + a) else 0
      exact if_congr ((and_iff_left c).trans eq_comm) rfl rfl
  refine ⟨fun s hs z hz c => ?_, fun s hs z hz c => ?_, ?_⟩
  --> s : ℕ;  hs : s ∈ R;  z : ℕ;  hz : z ∈ R;  c : near 2 s z
  --> ⊢ gdata Z t a b 0 s z = Gr n (u a) (u b) s z
  · rw [e 0 (by omega) s hs z hz c, (F a ha b hb).zero s hs z hz c, (F b hb a ha).zero z hz s hs c.symm]
    --> ⊢ (if 0 = 1 ∨ a ≤ b then Gr n (u a) (u b) s z else Gr n (u b) (u a) z s) = Gr n (u a) (u b) s z
    rw [show Gr n (u b) (u a) z s = Gr n (u a) (u b) s z from ip_comm _ _ _, ite_self]
  --> s : ℕ;  hs : s ∈ R;  z : ℕ;  hz : z ∈ R;  c : near 1 s z
  --> ⊢ gdata Z t a b 1 s z = Gr n (u a) (Ham (u b)) s z
  · rw [e 1 (by omega) s hs z hz c, if_pos (.inl rfl), (F a ha b hb).one s hs z hz c]
  --> ⊢ tr (gdata Z t a b 2) = Mom (n + 1) 2 (u a) (u b)
  · rw [tr, sum_congr rfl fun s hs => e 2 (by omega) s hs s hs (by simp [near])]
    --> ⊢ (∑ s ∈ R, if 2 = 1 ∨ a ≤ b then g a b 2 s s else g b a 2 s s) = Mom (n + 1) 2 (u a) (u b)
    split_ifs
    --> h✝ : 2 = 1 ∨ a ≤ b  ⊢ ∑ x ∈ R, g a b 2 x x = Mom (n + 1) 2 (u a) (u b)
    exacts [(F a ha b hb).two, (F b hb a ha).two.trans (Mom_comm _ _ _ _)]

def col (t : ℕ) (u : ℕ → Vec) (a s : ℕ) : Vec := fun w =>
  ∑ j ∈ range (Numerics.count t s a), Numerics.val (Numerics.first t s a + j) * u (idx (Numerics.first t s a + j)) w
def grown (t : ℕ) (u : ℕ → Vec) (a : ℕ) : Vec
  | [] => 0
  | s :: w => col t u a s w

lemma Mom_col (n k t : ℕ) (u : ℕ → Vec) (a s z : ℕ) (g : Vec) : Mom n k (site z (col t u a s)) g =
    ∑ j ∈ range (Numerics.count t s a), Numerics.val (Numerics.first t s a + j) * Mom n k (site z (u (idx (Numerics.first t s a + j)))) g := by
  rw [← Mom_sum]
  --> ⊢ Mom n k (site z (col t u a s)) g = Mom n k (fun w => ∑ i ∈ range (Numerics.count t s a), Numerics.val (Numerics.first t s a + i) * site z (u (idx (Numerics.first t s a + i))) w) g
  congr 1; ext w
  --> w : List ℕ  ⊢ site z (col t u a s) w = …
  cases w with
  --> ⊢ site z (col t u a s) [] = ∑ i ∈ range (Numerics.count t s a), … * site z … []
  | nil => simp [site]
  --> x : ℕ  ⊢ site z (col t u a s) (x :: w) = ∑ i ∈ range (Numerics.count t s a), … * site z … (x :: w)
  | cons x w => by_cases c : x = z <;> simp [site, col, c]

lemma Sec.site {n Q : ℕ} {u : Vec} (S : Sec n Q u) (s : ℕ) : Sec (n + 1) (Q + s) (site s u) := by
  intro w hw ne
  --> w : List ℕ;  hw : w ∈ words (n + 1);  ne : w.sum ≠ Q + s  ⊢ XXZ.site s u w = 0
  obtain ⟨x, w, ⟨-, hw'⟩, rfl⟩ := mem_words_succ.1 hw
  --> x : ℕ;  hw' : w ∈ words n;  hw : x :: w ∈ words (n + 1);  ne : (x :: w).sum ≠ Q + s
  --> ⊢ XXZ.site s u (x :: w) = 0
  by_cases c : x = s
  --> c : x = s
  · simp [XXZ.site, S w hw' (by simp at ne; /-> ne : ¬x + w.sum = Q + s  ⊢ w.sum ≠ Q -/ omega)]
  --> c : ¬x = s
  · simp [XXZ.site, c]

lemma Sec.mom {n Q Q' : ℕ} {f g : Vec} (S : Sec n Q f) (S' : Sec n Q' g) (ne : Q ≠ Q') (k : ℕ) : Mom n k f g = 0 :=
  Mom_sec (fun w hw e => S w hw (by omega)) S' k

lemma grown_sec (Y : Layout) {t n : ℕ} (ht : t + 1 < NT) (dp : depth (t + 1) ≠ 0) {u : ℕ → Vec}
    (S : ∀ i < dim t, Sec n (charge t i) (u i)) : ∀ a < dim (t + 1), Sec (n + 1) (charge (t + 1) a) (grown (t + 1) u a) := by
  intro a ha w hw ne
  --> a : ℕ;  ha : a < dim (t + 1);  w : List ℕ;  hw : w ∈ words (n + 1);  ne : w.sum ≠ charge (t + 1) a
  --> ⊢ grown (t + 1) u a w = 0
  obtain ⟨s, w, ⟨hs, hw'⟩, rfl⟩ := mem_words_succ.1 hw
  --> s : ℕ;  hs : s < K + 1;  hw' : w ∈ words n;  hw : s :: w ∈ words (n + 1)
  --> ne : (s :: w).sum ≠ charge (t + 1) a  ⊢ grown (t + 1) u a (s :: w) = 0
  rw [grown, col]
  --> ⊢ ∑ j ∈ range (Numerics.count (t + 1) s a), Numerics.val (Numerics.first (t + 1) s a + j) * u (idx (Numerics.first (t + 1) s a + j)) w = 0
  refine sum_eq_zero fun j hj => ?_
  --> j : ℕ;  hj : j ∈ range (Numerics.count (t + 1) s a)
  obtain ⟨x, y⟩ := Y.entry _ ht dp a ha s hs j (mem_range.1 hj)
  --> x : idx (Numerics.first (t + 1) s a + j) < dim (t + 1 - 1)
  --> y : charge (t + 1 - 1) (idx (Numerics.first (t + 1) s a + j)) + s = charge (t + 1) a
  rw [Nat.add_sub_cancel] at x y
  --> x : idx (Numerics.first (t + 1) s a + j) < dim t
  --> y : charge t (idx (Numerics.first (t + 1) s a + j)) + s = charge (t + 1) a
  rw [S _ x w hw' (by rw [List.sum_cons] at ne; omega), mul_zero]

def share (k s b z i : ℕ) : ℝ :=
  if k < 2 ∨ s < z ∨ s = z ∧ i ≤ b then (if k = 2 ∧ s = z ∧ b = i then 0.5 else 1) else 0

lemma share_low {k : ℕ} (hk : k < 2) (s b z i : ℕ) : share k s b z i = 1 := by
  rw [share, if_pos (.inl hk), if_neg (by omega)]
lemma share_two (s b z i : ℕ) : share 2 s b z i + share 2 z i s b = 1 := by
  unfold share; /-> ⊢ ((if 2 < 2 ∨ s < z ∨ s = z ∧ i ≤ b then if 2 = 2 ∧ s = z ∧ b = i then 0.5 else 1 else 0) + if 2 < 2 ∨ z < s ∨ z = s ∧ b ≤ i then if 2 = 2 ∧ z = s ∧ i = b then 0.5 else 1 else 0) = 1 -/ split_ifs <;> first | omega | norm_num

lemma Mom_grown (n k t : ℕ) (u : ℕ → Vec) (a : ℕ) (g : Vec) :
    Mom (n + 1) k (grown t u a) g = ∑ z ∈ R, Mom (n + 1) k (site z (col t u a z)) g := by
  rw [Mom_congr (f' := fun w => ∑ z ∈ R, 1 * site z (col t u a z) w), Mom_sum]
  --> ⊢ ∑ i ∈ R, 1 * Mom (n + 1) k (site i (col t u a i)) g = ∑ z ∈ R, Mom (n + 1) k (site z (col t u a z)) g
  · simp only [one_mul]
  --> ⊢ ∀ w ∈ words (n + 1), grown t u a w = ∑ z ∈ R, 1 * site z (col t u a z) w
  · intro w hw
    --> w : List ℕ;  hw : w ∈ words (n + 1)
    obtain ⟨s, v, ⟨hs, -⟩, rfl⟩ := mem_words_succ.1 hw
    --> s : ℕ;  v : List ℕ;  hs : s < K + 1;  hw : s :: v ∈ words (n + 1)
    --> ⊢ grown t u a (s :: v) = ∑ z ∈ R, 1 * site z (col t u a z) (s :: v)
    simp only [site, grown, ite_mul, one_mul, zero_mul, sum_ite_eq, mem_range, hs, if_true]

lemma grown_fits (Y : Layout) (G : Good Numerics.mem (3 * NT)) {t n : ℕ} (ht : t + 1 < NT) (dp : depth (t + 1) ≠ 0) {u : ℕ → Vec}
    (S : ∀ i < dim t, Sec (n + 1) (charge t i) (u i)) (F : Fits n (dim t) u (gdata Numerics.mem t)) :
    Fits (n + 1) (dim (t + 1)) (grown (t + 1) u) (gdata Numerics.mem (t + 1)) := by
  have en := Y.entry _ ht dp
  --> en : ∀ a < dim (t + 1), ∀ s < K + 1, ∀ j < Numerics.count (t + 1) s a, idx (Numerics.first (t + 1) s a + j) < dim (t + 1 - 1) ∧ charge (t + 1 - 1) (idx (Numerics.first (t + 1) s a + j)) + s = charge (t + 1) a
  have s0 := Y.s0 _ ht dp
  --> s0 : ∀ a < dim (t + 1 - 1), ∀ b < dim (t + 1 - 1), ∀ k < 3, ∀ s ∈ R, ∀ z ∈ R, charge (t + 1 - 1) a + s = charge (t + 1 - 1) b + z → near k s z → k < 2 ∨ s < z ∨ s = z ∧ b ≤ a → stored (3 * (t + 1)) a k s z b = 1
  have s1 := Y.s1 _ ht dp
  --> s1 : ∀ a < dim (t + 1), ∀ b < dim (t + 1 - 1), ∀ k < 3, ∀ s ∈ R, charge (t + 1 - 1) b + s = charge (t + 1) a → stored (3 * (t + 1) + 1) a k s 0 b = 1
  rw [Nat.add_sub_cancel] at en s0 s1
  --> en : ∀ a < dim (t + 1), ∀ s < K + 1, ∀ j < Numerics.count (t + 1) s a, … < dim t ∧ charge t … + s = charge (t + 1) a
  --> s0 : ∀ a < dim t, ∀ b < dim t, ∀ k < 3, ∀ s ∈ R, ∀ z ∈ R, charge t a + s = charge t b + z → …
  --> s1 : ∀ a < dim (t + 1), ∀ b < dim t, ∀ k < 3, ∀ s ∈ R, charge t b + s = charge (t + 1) a → …
  have p0 : ∀ a < dim t, ∀ b < dim t, ∀ k < 3, ∀ s ∈ R, ∀ z ∈ R, stored (3 * (t + 1)) a k s z b = 1 →
      Numerics.mem (row (3 * (t + 1)) a k s z + b) =
        (if k = 2 ∧ s = z ∧ a = b then 0.5 else 1) * Mom (n + 1 + 1) k (site s (u a)) (site z (u b)) := by
    intro a ha b hb k hk s hs z hz st
    --> a : ℕ;  ha : a < dim t;  b : ℕ;  hb : b < dim t;  k : ℕ;  hk : k < 3;  s : ℕ;  hs : s ∈ R;  z : ℕ
    --> hz : z ∈ R;  st : stored (3 * (t + 1)) a k s z b = 1
    obtain ⟨get, x, y⟩ := read G (by omega) st
    --> get : ℕ → ℝ
    --> x : Numerics.mem (row (3 * (t + 1)) a k s z + b) = bAny (3 * (t + 1)) get (3 * (t + 1) / 3) a k s z b
    --> y : ∀ (q : ℕ), q + 1 = 3 * (t + 1) → ∀ {a k s z b : ℕ}, stored q a k s z b = 1 → get (row q a k s z + b) = Numerics.mem (row q a k s z + b)
    have F' : Fits n (dim t) u (gdata get t) := Holds.fits (fun a ha b hb k hk s hs z hz c o => by
      --> ha✝ : a✝ < dim t;  hb✝ : b✝ < dim t;  hk✝ : k✝ < 3;  hs✝ : s✝ ∈ R;  hz✝ : z✝ ∈ R
      --> st : stored (3 * (t + 1)) a✝ k✝ s✝ z✝ b✝ = 1
      --> x : Numerics.mem (row (3 * (t + 1)) a✝ k✝ s✝ z✝ + b✝) = bAny (3 * (t + 1)) get (3 * (t + 1) / 3) a✝ k✝ s✝ z✝ b✝
      --> c : near (2 - k) s z;  o : k = 1 ∨ a ≤ b
      --> ⊢ gdata Numerics.mem t a b k s z = if charge t a + z = charge t b + s then get (row (3 * t + 2) a k s z + b) else 0
      rw [gdata, place, if_pos o]
      --> ⊢ (if charge t a + z = charge t b + s ∧ near (2 - k) s z then Numerics.mem (row (3 * t + 2) a k s z + b) else 0) = …
      exact if_ctx_congr (and_iff_left c) (fun e => (y _ (by omega) (Y.s2 t (by omega) a ha b hb k hk s hs z hz e c o)).symm)
        fun _ => rfl) F
    rw [x, bAny, if_pos (by omega), show 3 * (t + 1) / 3 = t + 1 by omega, bE_eq,
      Mom_ext (F' a ha b hb) (F' b hb a ha) hk (le_K hs) (le_K hz)]
  let V := fun a k s b => ∑ z ∈ R, ∑ j ∈ range (Numerics.count (t + 1) z a), Numerics.val (Numerics.first (t + 1) z a + j) *
    (share k s b z (idx (Numerics.first (t + 1) z a + j)) * Mom (n + 1 + 1) k (site s (u b)) (site z (u (idx (Numerics.first (t + 1) z a + j)))))
  let W := fun a b k s z => ∑ j ∈ range (Numerics.count (t + 1) s a),
    Numerics.val (Numerics.first (t + 1) s a + j) * V b k z (idx (Numerics.first (t + 1) s a + j))
  have p1 : ∀ a < dim (t + 1), ∀ b < dim t, ∀ k < 3, ∀ s ∈ R, charge t b + s = charge (t + 1) a →
      Numerics.mem (row (3 * (t + 1) + 1) a k s 0 + b) = V a k s b := by
    intro a ha b hb k hk s hs c
    --> a : ℕ;  ha : a < dim (t + 1);  b : ℕ;  hb : b < dim t;  k : ℕ;  hk : k < 3;  s : ℕ;  hs : s ∈ R
    --> c : charge t b + s = charge (t + 1) a
    obtain ⟨get, x, y⟩ := read G (by omega) (s1 a ha b hb k hk s hs c)
    --> get : ℕ → ℝ
    --> x : Numerics.mem (row (3 * (t + 1) + 1) a k s 0 + b) = bAny (3 * (t + 1) + 1) get ((3 * (t + 1) + 1) / 3) a k s 0 b
    --> y : ∀ (q : ℕ), q + 1 = 3 * (t + 1) + 1 → ∀ {a k s z b : ℕ}, stored q a k s z b = 1 → get (row q a k s z + b) = Numerics.mem (row q a k s z + b)
    rw [x, bAny, if_neg (by omega), if_pos (by omega), show (3 * (t + 1) + 1) / 3 = t + 1 by omega, bF, nd]
    --> ⊢ ∑ z ∈ range (K + 1), nRun get (t + 1) a z (Numerics.terms (t + 1) a k s z b) (row (3 * (t + 1)) b k s z) = V a k s b
    refine sum_congr rfl fun z hz => ?_
    --> z : ℕ;  hz : z ∈ R
    --> ⊢ … = ∑ j ∈ range (Numerics.count (t + 1) z a), Numerics.val (Numerics.first (t + 1) z a + j) * (share k s b z (idx (Numerics.first (t + 1) z a + j)) * Mom (n + 1 + 1) k (site s (u b)) (site z (u (idx (Numerics.first (t + 1) z a + j)))))
    have tm := Y.terms _ ht dp a ha z (mem_range.1 hz) b hb k s
    --> tm : ∀ (j : ℕ), j < Numerics.terms (t + 1) a k s z b ↔ j < Numerics.count (t + 1) z a ∧ near k s z ∧ (k < 2 ∨ s < z ∨ s = z ∧ idx (Numerics.first (t + 1) z a + j) ≤ b)
    refine sum_subset_zero_on_sdiff (fun j hj => mem_range.2 ((tm j).1 (mem_range.1 hj)).1) (fun j hj => ?_) fun j hj => ?_
    --> j : ℕ;  hj : j ∈ range (Numerics.count (t + 1) z a) \ range (Numerics.terms (t + 1) a k s z b)
    --> ⊢ Numerics.val (Numerics.first (t + 1) z a + j) * (share k s b z (idx (Numerics.first (t + 1) z a + j)) * Mom (n + 1 + 1) k (site s (u b)) (site z (u (idx (Numerics.first (t + 1) z a + j))))) = 0
    · rw [Finset.mem_sdiff, mem_range, mem_range, tm] at hj
      --> hj : j < Numerics.count (t + 1) z a ∧ ¬(j < Numerics.count (t + 1) z a ∧ near k s z ∧ (k < 2 ∨ s < z ∨ s = z ∧ idx (Numerics.first (t + 1) z a + j) ≤ b))
      obtain ⟨e1, -⟩ := en a ha z (mem_range.1 hz) j hj.1
      --> e1 : idx (Numerics.first (t + 1) z a + j) < dim t
      by_cases o : near k s z
      --> o : near k s z
      · rw [share, if_neg fun w => hj.2 ⟨hj.1, o, w⟩, zero_mul, mul_zero]
      --> o : ¬near k s z
      · rw [Mom_ext (F b hb _ e1) (F _ e1 b hb) hk (le_K hs) (le_K hz), EF_zero _ _ (le_K hs) (le_K hz) o, mul_zero, mul_zero]
    --> j : ℕ;  hj : j ∈ range (Numerics.terms (t + 1) a k s z b)
    --> ⊢ … * get (row (3 * (t + 1)) b k s z + idx (Numerics.first (t + 1) z a + j)) = Numerics.val (Numerics.first (t + 1) z a + j) * …
    · obtain ⟨hj, o, w⟩ := (tm j).1 (mem_range.1 hj)
      --> hj : j < Numerics.count (t + 1) z a;  o : near k s z
      --> w : k < 2 ∨ s < z ∨ s = z ∧ idx (Numerics.first (t + 1) z a + j) ≤ b
      obtain ⟨e1, e2⟩ := en a ha z (mem_range.1 hz) j hj
      --> e1 : idx (Numerics.first (t + 1) z a + j) < dim t
      --> e2 : charge t (idx (Numerics.first (t + 1) z a + j)) + z = charge (t + 1) a
      have st := s0 b hb _ e1 k hk s hs z hz (by omega) o w
      --> st : stored (3 * (t + 1)) b k s z (idx (Numerics.first (t + 1) z a + j)) = 1
      rw [y _ rfl st, p0 b hb _ e1 k hk s hs z hz st, share, if_pos w]
  have p2 : ∀ f b k, Mom (n + 1 + 1) k f (grown (t + 1) u b) = ∑ z ∈ R, ∑ j ∈ range (Numerics.count (t + 1) z b),
      Numerics.val (Numerics.first (t + 1) z b + j) * Mom (n + 1 + 1) k f (site z (u (idx (Numerics.first (t + 1) z b + j)))) := by
    intro f b k; /-> f : Vec;  b k : ℕ -/ simp only [Mom_comm _ k f, Mom_grown, Mom_col]
  refine Holds.fits (g := fun a b k s z => W a b k s z + if k = 2 then W b a k z s else 0) ?_ fun a _ b _ => ?_
  --> ⊢ Holds Numerics.mem (t + 1) fun a b k s z => W a b k s z + if k = 2 then W b a k z s else 0
  · intro a ha b hb k hk s hs z hz c o
    --> a : ℕ;  ha : a < dim (t + 1);  b : ℕ;  hb : b < dim (t + 1);  k : ℕ;  hk : k < 3;  s : ℕ;  hs : s ∈ R
    --> z : ℕ;  hz : z ∈ R;  c : near (2 - k) s z;  o : k = 1 ∨ a ≤ b
    --> ⊢ (fun a b k s z => …) a b k s z = if charge (t + 1) a + z = charge (t + 1) b + s then Numerics.mem (row (3 * (t + 1) + 2) a k s z + b) else 0
    by_cases e : charge (t + 1) a + z = charge (t + 1) b + s
    --> e : charge (t + 1) a + z = charge (t + 1) b + s
    · obtain ⟨get, x, y⟩ := read G (by omega) (Y.s2 _ ht a ha b hb k hk s hs z hz e c o)
      --> get : ℕ → ℝ
      --> x : Numerics.mem (row (3 * (t + 1) + 2) a k s z + b) = bAny (3 * (t + 1) + 2) get ((3 * (t + 1) + 2) / 3) a k s z b
      --> y : ∀ (q : ℕ), q + 1 = 3 * (t + 1) + 2 → ∀ {a k s z b : ℕ}, stored q a k s z b = 1 → get (row q a k s z + b) = Numerics.mem (row q a k s z + b)
      have r : ∀ a < dim (t + 1), ∀ b < dim (t + 1), ∀ s ∈ R, ∀ z ∈ R, charge (t + 1) a + z = charge (t + 1) b + s →
          nRun get (t + 1) a s (Numerics.count (t + 1) s a) (row (3 * (t + 1) + 1) b k z 0) = W a b k s z := by
        refine fun a ha b hb s hs z hz e => sum_congr rfl fun j hj => ?_
        --> ha✝ : a✝ < dim (t + 1);  hb✝ : b✝ < dim (t + 1);  hs✝ : s✝ ∈ R;  hz✝ : z✝ ∈ R;  c : near (2 - k) s✝ z✝
        --> o : k = 1 ∨ a✝ ≤ b✝;  e✝ : charge (t + 1) a✝ + z✝ = charge (t + 1) b✝ + s✝
        --> x : Numerics.mem (row (3 * (t + 1) + 2) a✝ k s✝ z✝ + b✝) = bAny (3 * (t + 1) + 2) get ((3 * (t + 1) + 2) / 3) a✝ k s✝ z✝ b✝
        --> j : ℕ;  hj : j ∈ range (Numerics.count (t + 1) s a)
        --> ⊢ Numerics.val (Numerics.first (t + 1) s a + j) * get (row (3 * (t + 1) + 1) b k z 0 + idx (Numerics.first (t + 1) s a + j)) = Numerics.val (Numerics.first (t + 1) s a + j) * V b k z (idx (Numerics.first (t + 1) s a + j))
        obtain ⟨e1, e2⟩ := en a ha s (mem_range.1 hs) j (mem_range.1 hj)
        --> e1 : idx (Numerics.first (t + 1) s a + j) < dim t
        --> e2 : charge t (idx (Numerics.first (t + 1) s a + j)) + s = charge (t + 1) a
        rw [y _ rfl (s1 b hb _ e1 k hk z hz (by omega)), p1 b hb _ e1 k hk z hz (by omega)]
      rw [if_pos e, x, bAny, if_neg (by omega), if_neg (by omega), show (3 * (t + 1) + 2) / 3 = t + 1 by omega, bG, if_neg dp,
        r a ha b hb s hs z hz e, r b hb a ha z hz s hs e.symm]
    --> e : ¬charge (t + 1) a + z = charge (t + 1) b + s
    · have r : ∀ a < dim (t + 1), ∀ b < dim (t + 1), ∀ s ∈ R, ∀ z, charge (t + 1) a + z ≠ charge (t + 1) b + s → W a b k s z = 0 := by
        refine fun a ha b hb s hs z e => sum_eq_zero fun j hj => mul_eq_zero_of_right _ (sum_eq_zero fun x hx => sum_eq_zero fun i hi => ?_)
        --> ha✝ : a✝ < dim (t + 1);  hb✝ : b✝ < dim (t + 1);  hs✝ : s✝ ∈ R;  hz : z✝ ∈ R;  c : near (2 - k) s✝ z✝
        --> o : k = 1 ∨ a✝ ≤ b✝;  e✝ : ¬charge (t + 1) a✝ + z✝ = charge (t + 1) b✝ + s✝
        --> e : charge (t + 1) a + z ≠ charge (t + 1) b + s;  j : ℕ;  hj : j ∈ range (Numerics.count (t + 1) s a)
        --> x : ℕ;  hx : x ∈ R;  i : ℕ;  hi : i ∈ range (Numerics.count (t + 1) x b)
        --> ⊢ Numerics.val (Numerics.first (t + 1) x b + i) * (share k z (idx (Numerics.first (t + 1) s a + j)) x (idx (Numerics.first (t + 1) x b + i)) * Mom (n + 1 + 1) k (site z (u (idx (Numerics.first (t + 1) s a + j)))) (site x (u (idx (Numerics.first (t + 1) x b + i))))) = 0
        obtain ⟨e1, e2⟩ := en a ha s (mem_range.1 hs) j (mem_range.1 hj)
        --> e1 : idx (Numerics.first (t + 1) s a + j) < dim t
        --> e2 : charge t (idx (Numerics.first (t + 1) s a + j)) + s = charge (t + 1) a
        obtain ⟨e3, e4⟩ := en b hb x (mem_range.1 hx) i (mem_range.1 hi)
        --> e3 : idx (Numerics.first (t + 1) x b + i) < dim t
        --> e4 : charge t (idx (Numerics.first (t + 1) x b + i)) + x = charge (t + 1) b
        rw [((S _ e1).site z).mom ((S _ e3).site x) (by omega), mul_zero, mul_zero]
      simp only [if_neg e, r a ha b hb s hs z e, r b hb a ha z hz s (Ne.symm e), ite_self, add_zero]
  --> a : ℕ;  x✝¹ : a < dim (t + 1);  b : ℕ;  x✝ : b < dim (t + 1)
  --> ⊢ Agree (n + 1) (grown (t + 1) u a) (grown (t + 1) u b) ((fun a b k s z => W a b k s z + if k = 2 then W b a k z s else 0) a b)
  · have r : ∀ k < 2, ∀ s z, W a b k s z = Mom (n + 1 + 1) k (site z (col (t + 1) u a s)) (grown (t + 1) u b) := by
      intro k hk s z; rw [Mom_col]; /-> k : ℕ;  hk : k < 2;  s z : ℕ  ⊢ W a b k s z = ∑ j ∈ range (Numerics.count (t + 1) s a), Numerics.val (Numerics.first (t + 1) s a + j) * Mom (n + 1 + 1) k (site z (u (idx (Numerics.first (t + 1) s a + j)))) (grown (t + 1) u b) -/ simp only [W, V, share_low hk, one_mul, p2]
    refine ⟨fun s _ z hz _ => ?_, fun s _ z hz _ => ?_, ?_⟩
    --> s : ℕ;  x✝¹ : s ∈ R;  z : ℕ;  hz : z ∈ R;  x✝ : near 2 s z
    --> ⊢ … a b 0 s z = Gr (n + 1) (grown (t + 1) u a) (grown (t + 1) u b) s z
    · beta_reduce; rw [if_neg (by omega), add_zero, r 0 (by omega)]; /-> ⊢ Mom (n + 1 + 1) 0 (site z (col (t + 1) u a s)) (grown (t + 1) u b) = … -/ exact ip_ext _ hz _ _
    --> s : ℕ;  x✝¹ : s ∈ R;  z : ℕ;  hz : z ∈ R;  x✝ : near 1 s z
    --> ⊢ … a b 1 s z = Gr (n + 1) (grown (t + 1) u a) (Ham (grown (t + 1) u b)) s z
    · beta_reduce; rw [if_neg (by omega), add_zero, r 1 (by omega)]; /-> ⊢ Mom (n + 1 + 1) 1 (site z (col (t + 1) u a s)) (grown (t + 1) u b) = … -/ exact ip_ext _ hz _ _
    --> ⊢ tr (… a b 2) = Mom (n + 1 + 1) 2 (grown (t + 1) u a) (grown (t + 1) u b)
    · rw [Mom_grown]
      --> ⊢ … = ∑ z ∈ R, Mom (n + 1 + 1) 2 (site z (col (t + 1) u a z)) (grown (t + 1) u b)
      simp only [Mom_col]
      --> ⊢ (tr fun s z => W a b 2 s z + if True then W b a 2 z s else 0) = ∑ x ∈ R, ∑ j ∈ range (Numerics.count (t + 1) x a), Numerics.val (Numerics.first (t + 1) x a + j) * Mom (n + 1 + 1) 2 (site x (u (idx (Numerics.first (t + 1) x a + j)))) (grown (t + 1) u b)
      simp only [tr, if_true, sum_add_distrib, W, V, p2, mul_sum]
      simp only [sum_sigma' R fun z => range (Numerics.count (t + 1) z _)]
      rw [sum_comm (s := R.sigma fun z => range (Numerics.count (t + 1) z b))]
      simp only [← sum_add_distrib]
      refine sum_congr rfl fun x _ => sum_congr rfl fun y _ => ?_
      --> x : (_ : ℕ) × ℕ;  x✝¹ : x ∈ R.sigma fun z => range (Numerics.count (t + 1) z a);  y : (_ : ℕ) × ℕ
      --> x✝ : y ∈ R.sigma fun z => range (Numerics.count (t + 1) z b)  ⊢ (long)
      rw [Mom_comm _ 2 (site y.1 _), eq_sub_of_add_eq (share_two y.1 _ x.1 _)]; ring

lemma nqq : Numerics.qq = qq := by rw [Numerics.qq, npp, qq]

lemma halves (Y : Layout) (G : Good Numerics.mem (3 * NT)) (t : ℕ) (ht : t < NT) :
    ∃ fam, Half (depth t) (dim t) (charge t) (tailOf (tlen (chain t)) (amp (chain t) 0)) (gdata Numerics.mem t) fam ∧
      ∀ n, tlen (chain t) ≤ n → ∀ a < dim t, ip (n + depth t + 1) (fam (tailFam (amp (chain t) 0)) a) ground = Numerics.ground t a := by
  induction t using Nat.strong_induction_on with
  | _ t ih =>
  --> ih : ∀ m < t, m < NT → ∃ fam, Half (depth m) (dim m) (charge m) (tailOf (tlen (chain m)) (amp (chain m) 0)) (gdata Numerics.mem m) fam ∧ ∀ (n : ℕ), tlen (chain m) ≤ n → ∀ a < dim m, ip (n + depth m + 1) (fam (tailFam (amp (chain m) 0)) a) ground = Numerics.ground m a
  by_cases dp : depth t = 0
  --> dp : depth t = 0
  · obtain ⟨d2, q0, q1⟩ := Y.root t ht dp
    --> d2 : dim t = 2;  q0 : charge t 0 = 0;  q1 : charge t 1 = 1
    have q : ∀ i < 2, charge t i = i := fun i hi => by interval_cases i <;> assumption
    rw [dp]
    --> ⊢ ∃ fam, Half 0 (dim t) (charge t) … (gdata Numerics.mem t) fam ∧ ∀ (n : ℕ), tlen (chain t) ≤ n → ∀ a < dim t, ip (n + 0 + 1) (fam (tailFam (amp (chain t) 0)) a) ground = Numerics.ground t a
    refine ⟨fun u i => if i < 2 then u i else 0, ⟨fun u i v w e => ?_, fun n u S i hi => ?_, fun n u _ F => ?_⟩, fun n hn a ha => ?_⟩
    --> u : ℕ → Vec;  i : ℕ;  v w : List ℕ;  e : v.length = 0
    --> ⊢ (if i < 2 then u i else 0) (v ++ w) = ∑ j ∈ range 2, (if i < 2 then (fun x x_1 => if x = j then 1 else 0) i else 0) v * u j w
    · rw [List.length_eq_zero_iff.1 e]
      --> ⊢ (if i < 2 then u i else 0) ([] ++ w) = ∑ j ∈ range 2, … [] * u j w
      rcases i with _ | _ | i <;> simp
    --> n : ℕ;  u : ℕ → Vec;  S : ∀ i < 2, Sec (n + 1) i (u i);  i : ℕ;  hi : i < dim t
    --> ⊢ Sec (n + 0 + 1) (charge t i) (if i < 2 then u i else 0)
    · rw [d2] at hi; /-> hi : i < 2 -/ simpa only [if_pos hi, q i hi] using S i hi
    --> n : ℕ;  u : ℕ → Vec;  x✝ : ∀ i < 2, Sec (n + 1) i (u i)
    --> F : Fits n 2 u (tailOf (tlen (chain t)) (amp (chain t) 0))
    --> ⊢ Fits (n + 0) (dim t) (fun i => if i < 2 then u i else 0) (gdata Numerics.mem t)
    · refine Holds.fits (g := tailOf (tlen (chain t)) (amp (chain t) 0)) (fun a ha b hb k hk s hs z hz c o => ?_) fun a ha b hb => ?_
      --> a : ℕ;  ha : a < dim t;  b : ℕ;  hb : b < dim t;  k : ℕ;  hk : k < 3;  s : ℕ;  hs : s ∈ R;  z : ℕ
      --> hz : z ∈ R;  c : near (2 - k) s z;  o : k = 1 ∨ a ≤ b
      --> ⊢ tailOf (tlen (chain t)) (amp (chain t) 0) a b k s z = if charge t a + z = charge t b + s then Numerics.mem (row (3 * t + 2) a k s z + b) else 0
      · split_ifs with e
        --> e : charge t a + z = charge t b + s
        --> ⊢ tailOf (tlen (chain t)) (amp (chain t) 0) a b k s z = Numerics.mem (row (3 * t + 2) a k s z + b)
        · obtain ⟨get, x, -⟩ := read G (by omega) (Y.s2 _ ht a ha b hb k hk s hs z hz e c o)
          --> get : ℕ → ℝ
          --> x : Numerics.mem (row (3 * t + 2) a k s z + b) = bAny (3 * t + 2) get ((3 * t + 2) / 3) a k s z b
          rw [x, bAny, if_neg (by omega), if_neg (by omega), show (3 * t + 2) / 3 = t by omega, bG, if_pos dp, ntail]
        --> e : ¬charge t a + z = charge t b + s  ⊢ tailOf (tlen (chain t)) (amp (chain t) 0) a b k s z = 0
        · rw [d2] at ha hb
          --> ha : a < 2;  hb : b < 2
          rw [q a ha, q b hb] at e
          --> e : ¬a + z = b + s
          interval_cases a <;> interval_cases b <;> rcases s with _ | _ | s <;> rcases z with _ | _ | z <;>
            first | omega | simp [tailOf, tailData, edge, unit]
      --> a : ℕ;  ha : a < dim t;  b : ℕ;  hb : b < dim t
      --> ⊢ Agree (n + 0) (if a < 2 then u a else 0) (if b < 2 then u b else 0) (tailOf (tlen (chain t)) (amp (chain t) 0) a b)
      · rw [d2] at ha hb; /-> ha : a < 2;  hb : b < 2 -/ simpa only [if_pos ha, if_pos hb, add_zero] using F a ha b hb
    --> n : ℕ;  hn : tlen (chain t) ≤ n;  a : ℕ;  ha : a < dim t
    --> ⊢ ip (n + 0 + 1) ((fun u i => if i < 2 then u i else 0) (tailFam (amp (chain t) 0)) a) ground = Numerics.ground t a
    · rw [Numerics.ground, if_neg (show ¬dim t ≤ a by omega), if_pos dp, nqq, nK, ← wt_eq K_pos]
      --> ⊢ … = if a = 0 then 1 else wt (Nat.succ 0) * ∑ x ∈ range (tlen (chain t)), qq ^ x * amp (chain t) 0 x
      rw [d2] at ha
      --> ha : a < 2
      interval_cases a
      --> ha : 0 < 2  ⊢ ip (n + 0 + 1) (… (tailFam (amp (chain t) 0)) 0) ground = if 0 = 0 then 1 else …
      · exact (ground_tail _ 0).1
      --> ha : 1 < 2  ⊢ ip (n + 0 + 1) (… (tailFam (amp (chain t) 0)) 1) ground = if 1 = 0 then 1 else …
      · refine (ground_tail _ (amp (chain t) 0)).2.trans ?_
        --> ⊢ wt 1 * ∑ x ∈ range (n + 0 + 1), qq ^ x * amp (chain t) 0 x = …
        rw [if_neg (by omega), ← sum_subset (range_mono (show tlen (chain t) ≤ n + 0 + 1 by omega))]
        --> ⊢ ∀ x ∈ range (n + 0 + 1), x ∉ range (tlen (chain t)) → qq ^ x * amp (chain t) 0 x = 0
        intro x _ c; /-> x : ℕ;  a✝ : x ∈ range (n + 0 + 1);  c : x ∉ range (tlen (chain t)) -/ rw [amp_zero _ _ (by simpa using c), mul_zero]
  --> dp : ¬depth t = 0
  · obtain ⟨pos, e1, e2⟩ := Y.next t ht dp
    --> pos : 0 < t;  e1 : depth t = depth (t - 1) + 1;  e2 : chain t = chain (t - 1)
    obtain ⟨t, rfl⟩ : ∃ s, t = s + 1 := ⟨t - 1, by omega⟩
    --> ⊢ ∃ fam, Half (depth (t + 1)) (dim (t + 1)) (charge (t + 1)) (tailOf (tlen (chain (t + 1))) (amp (chain (t + 1)) 0)) (gdata Numerics.mem (t + 1)) fam ∧ ∀ (n : ℕ), tlen (chain (t + 1)) ≤ n → ∀ a < dim (t + 1), ip (n + depth (t + 1) + 1) (fam (tailFam (amp (chain (t + 1)) 0)) a) ground = Numerics.ground (t + 1) a
    obtain ⟨fam, H, ov⟩ := ih t (by omega) (by omega)
    --> fam : (ℕ → Vec) → ℕ → Vec
    --> H : Half (depth t) (dim t) (charge t) (tailOf (tlen (chain t)) (amp (chain t) 0)) (gdata Numerics.mem t) fam
    --> ov : ∀ (n : ℕ), tlen (chain t) ≤ n → ∀ a < dim t, ip (n + depth t + 1) (fam (tailFam (amp (chain t) 0)) a) ground = Numerics.ground t a
    rw [e1, e2, Nat.add_sub_cancel]
    --> ⊢ ∃ fam, Half (depth t + 1) (dim (t + 1)) (charge (t + 1)) (tailOf (tlen (chain t)) (amp (chain t) 0)) (gdata Numerics.mem (t + 1)) fam ∧ ∀ (n : ℕ), tlen (chain t) ≤ n → ∀ a < dim (t + 1), ip (n + (depth t + 1) + 1) (fam (tailFam (amp (chain t) 0)) a) ground = Numerics.ground (t + 1) a
    refine ⟨fun u => grown (t + 1) (fam u), ⟨fun u i v w e => ?_, fun n u S => grown_sec Y ht dp (H.sec n u S),
      fun n u S F => grown_fits Y G ht dp (H.sec n u S) (H.fits n u S F)⟩, fun n hn a ha => ?_⟩
    --> u : ℕ → Vec;  i : ℕ;  v w : List ℕ;  e : v.length = depth t + 1
    --> ⊢ grown (t + 1) (fam u) i (v ++ w) = ∑ j ∈ range 2, grown (t + 1) (fam fun x x_1 => if x = j then 1 else 0) i v * u j w
    · obtain ⟨s, v, rfl⟩ := List.exists_cons_of_length_eq_add_one e
      --> s : ℕ;  e : (s :: v).length = depth t + 1
      --> ⊢ grown (t + 1) (fam u) i (s :: v ++ w) = ∑ j ∈ range 2, grown (t + 1) … i (s :: v) * u j w
      simp only [List.cons_append, grown, col, H.lin u _ v w (by simpa using e), mul_sum, sum_mul, mul_assoc]
      --> ⊢ ∑ x ∈ range (Numerics.count (t + 1) s i), ∑ i_1 ∈ range 2, Numerics.val (Numerics.first (t + 1) s i + x) * (fam (fun x x_1 => if x = i_1 then 1 else 0) (idx (Numerics.first (t + 1) s i + x)) v * u i_1 w) = ∑ j ∈ range 2, ∑ x ∈ range (Numerics.count (t + 1) s i), Numerics.val (Numerics.first (t + 1) s i + x) * (fam (fun x x_1 => if x = j then 1 else 0) (idx (Numerics.first (t + 1) s i + x)) v * u j w)
      exact sum_comm
    --> n : ℕ;  hn : tlen (chain t) ≤ n;  a : ℕ;  ha : a < dim (t + 1)
    --> ⊢ ip (n + (depth t + 1) + 1) ((fun u => grown (t + 1) (fam u)) (tailFam (amp (chain t) 0)) a) ground = Numerics.ground (t + 1) a
    · rw [Numerics.ground, if_neg (by omega), if_neg dp, if_neg (by omega), nqq, nK, nd, ← add_assoc, ip_succ, Nat.add_sub_cancel]
      --> ⊢ (∑ s ∈ R, ip (n + depth t + 1) (fun w => (fun u => grown (t + 1) (fam u)) (tailFam (amp (chain t) 0)) a (s :: w)) fun w => ground (s :: w)) = ∑ s ∈ range (K + 1), √↑(K.choose s) * qq ^ (charge (t + 1) a - s) * ∑ j ∈ range (Numerics.count (t + 1) s a), Numerics.val (Numerics.first (t + 1) s a + j) * Numerics.ground t (idx (Numerics.first (t + 1) s a + j))
      refine sum_congr rfl fun s hs => ?_
      --> s : ℕ;  hs : s ∈ range (K + 1)  ⊢ (ip (n + depth t + 1) … fun w => ground (s :: w)) = …
      simp only [grown, col]
      --> ⊢ (ip (n + depth t + 1) (fun w => ∑ j ∈ range (Numerics.count (t + 1) s a), … * fam (tailFam (amp (chain t) 0)) … w) fun w => ground (s :: w)) = √↑(K.choose s) * qq ^ (charge (t + 1) a - s) * ∑ j ∈ range (Numerics.count (t + 1) s a), Numerics.val (Numerics.first (t + 1) s a + j) * Numerics.ground t (idx (Numerics.first (t + 1) s a + j))
      rw [ip_sum, mul_sum]
      --> ⊢ (∑ i ∈ range (Numerics.count (t + 1) s a), Numerics.val (Numerics.first (t + 1) s a + i) * ip (n + depth t + 1) (fam (tailFam (amp (chain t) 0)) (idx (Numerics.first (t + 1) s a + i))) fun w => ground (s :: w)) = ∑ i ∈ range (Numerics.count (t + 1) s a), … * (Numerics.val (Numerics.first (t + 1) s a + i) * Numerics.ground t (idx (Numerics.first (t + 1) s a + i)))
      refine sum_congr rfl fun j hj => ?_
      --> j : ℕ;  hj : j ∈ range (Numerics.count (t + 1) s a)
      --> ⊢ (Numerics.val (Numerics.first (t + 1) s a + j) * ip (n + depth t + 1) (fam (tailFam (amp (chain t) 0)) (idx (Numerics.first (t + 1) s a + j))) fun w => ground (s :: w)) = … * (Numerics.val (Numerics.first (t + 1) s a + j) * Numerics.ground t (idx (Numerics.first (t + 1) s a + j)))
      obtain ⟨x, y⟩ := Y.entry _ ht dp a ha s (mem_range.1 hs) j (mem_range.1 hj)
      --> x : idx (Numerics.first (t + 1) s a + j) < dim (t + 1 - 1)
      --> y : charge (t + 1 - 1) (idx (Numerics.first (t + 1) s a + j)) + s = charge (t + 1) a
      rw [Nat.add_sub_cancel] at x y
      --> x : idx (Numerics.first (t + 1) s a + j) < dim t
      --> y : charge t (idx (Numerics.first (t + 1) s a + j)) + s = charge (t + 1) a
      rw [ground_site (H.sec n _ (tail_sec _ _) _ x), ov n hn _ x, wt_eq (le_K hs), ← y, Nat.add_sub_cancel]; /-> ⊢ … * (√↑(K.choose s) * qq ^ charge t … * …) = √↑(K.choose s) * qq ^ charge t (idx (Numerics.first (t + 1) s a + j)) * (Numerics.val (Numerics.first (t + 1) s a + j) * Numerics.ground t (idx (Numerics.first (t + 1) s a + j))) -/ ring

lemma nmoment (j : ℕ) : Numerics.moment j = joined (dim (jr j)) (weight j) (gdata Numerics.mem (jl j)) (gdata Numerics.mem (jr j)) := by
  have c : ∀ p k l a b, Numerics.con j p k l a b = con p (gdata Numerics.mem (jl j) a b k) (gdata Numerics.mem (jr j) a b l) := by
    intro p k l a b
    --> p k l a b : ℕ
    by_cases o : near p (charge (jl j) a) (charge (jl j) b)
    --> o : near p (charge (jl j) a) (charge (jl j) b)
    · simp only [con, collapse]; simp only [Numerics.con, nhp, nd, if_neg (mt (nnear _ _ _).1 (not_not.2 o))]
    --> o : ¬near p (charge (jl j) a) (charge (jl j) b)
    · simp only [Numerics.con, if_pos ((nnear _ _ _).2 o)]
      --> ⊢ 0 = con p (gdata Numerics.mem (jl j) a b k) (gdata Numerics.mem (jr j) a b l)
      rw [con_congr (g := gdata Numerics.mem (jl j) a b k) (G := fun _ _ => 0) (fun s _ z _ c => if_neg (by unfold near at *; omega)) fun _ _ _ _ _ => rfl]
      --> ⊢ 0 = con p (fun x x_1 => 0) (gdata Numerics.mem (jr j) a b l)
      simp [con]
  ext k
  --> k : ℕ
  --> ⊢ Numerics.moment j k = joined (dim (jr j)) (weight j) (gdata Numerics.mem (jl j)) (gdata Numerics.mem (jr j)) k
  simp only [Numerics.moment, joined, Numerics.pair, Numerics.both, ntrace, c, mul_sum, ← mul_assoc]
  rcases k with _ | _ | k
  · rfl
  · rfl
  · simp only [JF, if_neg (show k + 1 + 1 ≠ 0 by omega), if_neg (show k + 1 + 1 ≠ 1 by omega)]
    have : ∀ (D : Finset ℕ) (w : ℕ → ℝ) (x y : ℕ → ℕ → ℝ), ∑ a ∈ D, ∑ b ∈ D, w a * w b * (x a b + y b a) =
        ∑ a ∈ D, ∑ b ∈ D, w a * w b * (x a b + y a b) := fun D w x y => by
      --> D : Finset ℕ;  w : ℕ → ℝ;  x y : ℕ → ℕ → ℝ
      --> ⊢ ∑ a ∈ D, ∑ b ∈ D, w a * w b * (x a b + y b a) = ∑ a ∈ D, ∑ b ∈ D, w a * w b * (x a b + y a b)
      simp only [mul_add, sum_add_distrib]; congr 1
      --> ⊢ ∑ x ∈ D, ∑ x_1 ∈ D, w x * w x_1 * y x_1 x = ∑ x ∈ D, ∑ x_1 ∈ D, w x * w x_1 * y x x_1
      rw [sum_comm]; /-> ⊢ ∑ y_1 ∈ D, ∑ x ∈ D, w x * w y_1 * y y_1 x = ∑ x ∈ D, ∑ x_1 ∈ D, w x * w x_1 * y x x_1 -/ simp only [mul_comm (w _) (w _)]
    rw [this _ _ _ fun a b => con 1 (gdata Numerics.mem (jl j) a b 1) (gdata Numerics.mem (jr j) a b 0) +
      con 1 (gdata Numerics.mem (jl j) a b 0) (gdata Numerics.mem (jr j) a b 1)]
    exact sum_congr rfl fun _ _ => sum_congr rfl fun _ _ => by ring

/-! ### Every sector -/

open Filter

lemma Between.mirror {n Q Q' : ℕ} {lo hi : ℝ} (B : Between (n + 1) Q lo hi) (e : Q + Q' = K * (n + 1)) : Between (n + 1) Q' lo hi := by
  obtain ⟨E, a, b⟩ := B
  --> E : ℝ;  a : Eig (n + 1) Q E;  b : (E - lo) * (E - hi) < 0
  obtain ⟨P, c, d⟩ := a.mirror
  --> P : ℕ;  c : Q + P = K * (n + 1);  d : Eig (n + 1) P E
  exact ⟨E, (show P = Q' by omega) ▸ d, b⟩

lemma closed_between (Y : Layout) (G : Good Numerics.mem (3 * NT)) {t a : ℕ} (ht : t < NT) (ha : a < dim t) {lo hi : ℝ}
    (neg : Numerics.cform t a lo hi < 0) : ∀ᶠ L in atTop, Between (L + 1) (charge t a) lo hi := by
  obtain ⟨fam, H, -⟩ := halves Y G t ht
  --> fam : (ℕ → Vec) → ℕ → Vec
  --> H : Half (depth t) (dim t) (charge t) (tailOf (tlen (chain t)) (amp (chain t) 0)) (gdata Numerics.mem t) fam
  filter_upwards [eventually_ge_atTop (tlen (chain t) + depth t)] with L hL
  --> L : ℕ;  hL : tlen (chain t) + depth t ≤ L
  exact H.closed (amp_zero _) hL ha (by simp only [← ntrace]; /-> ⊢ (tform lo hi fun k => Numerics.trace t a a k) < 0 -/ exact neg)

def JoinOK (j : ℕ) : Prop := jl j < NT ∧ jr j < NT ∧ dim (jl j) = dim (jr j) ∧
  ∀ a < dim (jr j), charge (jl j) a + charge (jr j) 0 = charge (jr j) a + charge (jl j) 0

lemma join_between (Y : Layout) (G : Good Numerics.mem (3 * NT)) {j : ℕ} (J : JoinOK j) {n L Q : ℕ}
    (hL : tlen (chain (jl j)) + depth (jl j) + charge (jl j) 0 + (n + depth (jr j) + 1) ≤ L)
    (hQ : K * (n + depth (jr j) + 1) + charge (jl j) 0 = Q + charge (jr j) 0) {lo hi : ℝ} (neg : Numerics.jform j lo hi < 0)
    (short : n < tlen (chain (jr j)) → 0 < n ∧ ∃ θ, TailOK lo lo hi θ (Numerics.full (chain (jr j)) 0) (Numerics.tsum (chain (jr j)) n n)
      (Numerics.full (chain (jr j)) 1) ∧ Numerics.jform j lo hi + θ * Numerics.jform j lo lo < 0) : Between (L + 1) Q lo hi := by
  obtain ⟨hl, hr, dm, ch⟩ := J
  --> hl : jl j < NT;  hr : jr j < NT;  dm : dim (jl j) = dim (jr j)
  --> ch : ∀ a < dim (jr j), charge (jl j) a + charge (jr j) 0 = charge (jr j) a + charge (jl j) 0
  obtain ⟨_, HL, -⟩ := halves Y G _ hl
  --> w✝ : (ℕ → Vec) → ℕ → Vec
  --> HL : Half (depth (jl j)) (dim (jl j)) (charge (jl j)) (tailOf (tlen (chain (jl j))) (amp (chain (jl j)) 0)) (gdata Numerics.mem (jl j)) w✝
  obtain ⟨_, HR, -⟩ := halves Y G _ hr
  --> HL : Half (depth (jl j)) (dim (jl j)) (charge (jl j)) … (gdata Numerics.mem (jl j)) w✝¹
  --> HR : Half (depth (jr j)) (dim (jr j)) (charge (jr j)) (tailOf (tlen (chain (jr j))) (amp (chain (jr j)) 0)) (gdata Numerics.mem (jr j)) w✝
  obtain ⟨a, rfl⟩ : ∃ a, L = a + (n + depth (jr j) + 1) := ⟨L - (n + depth (jr j) + 1), by omega⟩
  --> ⊢ Between (a + (n + depth (jr j) + 1) + 1) Q lo hi
  obtain ⟨y, F, S⟩ := HL.long (amp_zero _) (L := a) (by omega)
  --> y : ℕ → Vec;  F : Fits a (dim (jl j)) y (gdata Numerics.mem (jl j))
  --> S : ∀ i < dim (jl j), Sec (a + 1) (charge (jl j) i) (y i)
  rw [dm] at F S
  --> F : Fits a (dim (jr j)) y (gdata Numerics.mem (jl j))
  --> S : ∀ i < dim (jr j), Sec (a + 1) (charge (jl j) i) (y i)
  have jf : ∀ lo hi, Numerics.jform j lo hi = tform lo hi (Numerics.moment j) := fun _ _ => rfl
  simp only [jf, nmoment] at neg short
  --> neg : tform lo hi (joined (dim (jr j)) (weight j) (gdata Numerics.mem (jl j)) (gdata Numerics.mem (jr j))) < 0
  --> short : n < tlen (chain (jr j)) → 0 < n ∧ ∃ θ, … ∧ tform lo hi (joined (dim (jr j)) (weight j) (gdata Numerics.mem (jl j)) (gdata Numerics.mem (jr j))) + θ * tform lo lo (joined (dim (jr j)) (weight j) (gdata Numerics.mem (jl j)) (gdata Numerics.mem (jr j))) < 0
  have big : a + 1 ≤ K * (a + 1) := Nat.le_mul_of_pos_left _ K_pos
  refine Between.mirror (Q := K * (a + 1) + charge (jr j) 0 - charge (jl j) 0) ?_ (by simp only [mul_add] at *; /-> hQ : K * n + K * depth (jr j) + K * 1 + charge (jl j) 0 = Q + charge (jr j) 0;  big : a + 1 ≤ K * a + K * 1  ⊢ K * a + K * 1 + charge (jr j) 0 - charge (jl j) 0 + Q = K * a + (K * n + K * depth (jr j) + K * 1) + K * 1 -/ omega)
  --> ⊢ Between (a + (n + depth (jr j) + 1) + 1) (K * (a + 1) + charge (jr j) 0 - charge (jl j) 0) lo hi
  rw [show a + (n + depth (jr j) + 1) + 1 = a + 1 + (n + depth (jr j) + 1) by omega]
  --> ⊢ Between (a + 1 + (n + depth (jr j) + 1)) (K * (a + 1) + charge (jr j) 0 - charge (jl j) 0) lo hi
  have k := fun f' => HR.join F S (Q := K * (a + 1) + charge (jr j) 0 - charge (jl j) 0)
    (fun i hi => by have := ch i hi; omega) (weight j) n f' (γ := lo) (β := hi)
  generalize chain (jr j) = c at *
  --> c : ℕ
  --> HR : Half (depth (jr j)) (dim (jr j)) (charge (jr j)) (tailOf (tlen c) (amp c 0)) (gdata Numerics.mem (jr j)) w✝
  --> short : n < tlen c → 0 < n ∧ ∃ θ, TailOK lo lo hi θ (Numerics.full c 0) (Numerics.tsum c n n) (Numerics.full c 1) ∧ …
  by_cases e : n < tlen c
  --> e : n < tlen c
  · obtain ⟨pos, θ, ok, neg⟩ := short e
    --> pos : 0 < n;  θ : ℝ
    --> ok : TailOK lo lo hi θ (Numerics.full c 0) (Numerics.tsum c n n) (Numerics.full c 1)
    --> neg : … + θ * tform lo lo (joined (dim (jr j)) (weight j) (gdata Numerics.mem (jl j)) (gdata Numerics.mem (jr j))) < 0
    have t : ∀ v n, Numerics.tsum c v n = tailSums n (amp c v) := fun v n => funext (ntsum c v n)
    have p : 0 < tlen c := by omega
    refine k (amp c n) (.inr ⟨amp c 1, lo, θ, by simp [amp], by simp [jac, amp, pos, p], by simp [amp], by simp [jac, amp], ?_, neg⟩)
    --> ⊢ TailOK lo lo hi θ (tailSums (tlen c) (amp c 0)) (tailSums n (amp c n)) (tailSums (tlen c) (amp c 1))
    rw [← t, ← t, ← t]; /-> ⊢ TailOK lo lo hi θ (Numerics.tsum c 0 (tlen c)) (Numerics.tsum c n n) (Numerics.tsum c 1 (tlen c)) -/ exact ok
  --> e : ¬n < tlen c
  · exact k (amp c 0) (.inl ⟨tail_long (amp_zero _) (by omega), neg⟩)

lemma join_upper (Y : Layout) (G : Good Numerics.mem (3 * NT)) {j : ℕ} (J : JoinOK j) (same : charge (jl j) 0 = charge (jr j) 0) {hi : ℝ}
    (h0 : 0 < hi) (lt : Numerics.moment j 1 < hi * (Numerics.moment j 0 - Numerics.overlap j ^ 2)) :
    ∃ Q, ∀ᶠ L in atTop, Second (L + 1) Q hi := by
  obtain ⟨hl, hr, dm, ch⟩ := J
  --> hl : jl j < NT;  hr : jr j < NT;  dm : dim (jl j) = dim (jr j)
  --> ch : ∀ a < dim (jr j), charge (jl j) a + charge (jr j) 0 = charge (jr j) a + charge (jl j) 0
  obtain ⟨_, HL, ol⟩ := halves Y G _ hl
  --> w✝ : (ℕ → Vec) → ℕ → Vec
  --> HL : Half (depth (jl j)) (dim (jl j)) (charge (jl j)) (tailOf (tlen (chain (jl j))) (amp (chain (jl j)) 0)) (gdata Numerics.mem (jl j)) w✝
  --> ol : ∀ (n : ℕ), tlen (chain (jl j)) ≤ n → ∀ a < dim (jl j), ip (n + depth (jl j) + 1) (w✝ (tailFam (amp (chain (jl j)) 0)) a) ground = Numerics.ground (jl j) a
  obtain ⟨_, HR, or⟩ := halves Y G _ hr
  --> HL : Half (depth (jl j)) (dim (jl j)) (charge (jl j)) … (gdata Numerics.mem (jl j)) w✝¹
  --> ol : ∀ (n : ℕ), tlen (chain (jl j)) ≤ n → ∀ a < dim (jl j), ip (n + depth (jl j) + 1) (w✝¹ (tailFam (amp (chain (jl j)) 0)) a) ground = Numerics.ground (jl j) a
  --> HR : Half (depth (jr j)) (dim (jr j)) (charge (jr j)) (tailOf (tlen (chain (jr j))) (amp (chain (jr j)) 0)) (gdata Numerics.mem (jr j)) w✝
  --> or : ∀ (n : ℕ), tlen (chain (jr j)) ≤ n → ∀ a < dim (jr j), ip (n + depth (jr j) + 1) (w✝ (tailFam (amp (chain (jr j)) 0)) a) ground = Numerics.ground (jr j) a
  rw [dm] at HL ol
  --> HL : Half (depth (jl j)) (dim (jr j)) (charge (jl j)) … (gdata Numerics.mem (jl j)) w✝¹
  --> ol : ∀ (n : ℕ), tlen (chain (jl j)) ≤ n → ∀ a < dim (jr j), …
  refine ⟨K * (tlen (chain (jl j)) + depth (jl j) + 1), ?_⟩
  --> ⊢ ∀ᶠ (L : ℕ) in atTop, Second (L + 1) (K * (tlen (chain (jl j)) + depth (jl j) + 1)) hi
  filter_upwards [eventually_ge_atTop (tlen (chain (jl j)) + depth (jl j) + 1 + tlen (chain (jr j)) + depth (jr j))] with L hL
  --> L : ℕ;  hL : tlen (chain (jl j)) + depth (jl j) + 1 + tlen (chain (jr j)) + depth (jr j) ≤ L
  obtain ⟨n, e⟩ : ∃ n, L + 1 = tlen (chain (jl j)) + depth (jl j) + 1 + (n + depth (jr j) + 1) :=
    ⟨L - (tlen (chain (jl j)) + depth (jl j) + 1 + depth (jr j)), by omega⟩
  rw [e]
  --> ⊢ Second (tlen (chain (jl j)) + depth (jl j) + 1 + (n + depth (jr j) + 1)) … hi
  refine join_second (HL.fits _ _ (tail_sec _ _) (tail_long (amp_zero _) le_rfl)) (HR.fits n _ (tail_sec _ _) (tail_long (amp_zero _) (by omega)))
    (fun i hi => ?_) (HR.sec n _ (tail_sec _ _)) (weight j) h0 ?_
  --> h0 : 0 < hi✝;  lt : Numerics.moment j 1 < hi✝ * (Numerics.moment j 0 - Numerics.overlap j ^ 2);  i : ℕ
  --> hi : i < dim (jr j)
  --> ⊢ Sec (tlen (chain (jl j)) + depth (jl j) + 1) (charge (jr j) i) (w✝¹ (tailFam (amp (chain (jl j)) 0)) i)
  · rw [show charge (jr j) i = charge (jl j) i by have := ch i hi; omega]; /-> ⊢ Sec (tlen (chain (jl j)) + depth (jl j) + 1) (charge (jl j) i) (w✝¹ (tailFam (amp (chain (jl j)) 0)) i) -/ exact HL.sec _ _ (tail_sec _ _) i hi
  --> ⊢ joined (dim (jr j)) (weight j) (gdata Numerics.mem (jl j)) (gdata Numerics.mem (jr j)) 1 < hi * (joined (dim (jr j)) (weight j) (gdata Numerics.mem (jl j)) (gdata Numerics.mem (jr j)) 0 - (∑ i ∈ range (dim (jr j)), weight j i * qq ^ charge (jr j) i * (ip … (w✝¹ (tailFam (amp (chain (jl j)) 0)) i) ground * ip (n + depth (jr j) + 1) (w✝ (tailFam (amp (chain (jr j)) 0)) i) ground)) ^ 2)
  · rw [nmoment, Numerics.overlap, nqq] at lt
    --> lt : joined (dim (jr j)) (weight j) (gdata Numerics.mem (jl j)) (gdata Numerics.mem (jr j)) 1 < hi * (joined (dim (jr j)) (weight j) (gdata Numerics.mem (jl j)) (gdata Numerics.mem (jr j)) 0 - (∑ a ∈ range (dim (jr j)), weight j a * qq ^ charge (jr j) a * (Numerics.ground (jl j) a * Numerics.ground (jr j) a)) ^ 2)
    rwa [sum_congr rfl fun i hi => by rw [ol _ le_rfl i (mem_range.1 hi), or n (by omega) i (mem_range.1 hi)]]

lemma sectors (F : Facts) (G : Good Numerics.mem (3 * NT)) : ∀ᶠ L in atTop, ∀ Q, 2 * Q ≤ K * (L + 1) →
    mcount 0 (cls (Q + 1)) ≤ 1 ∨ mcount top (cls (Q + 1)) ≤ 2 ∧ Between (L + 1) Q lower (beta top) := by
  have Y := layout F
  --> Y : Layout
  obtain ⟨-, -, -, -, -, -, -, -, -, -, -, ⟨-, -, -, -, f0⟩, f1, f2, f3, -⟩ := F
  --> f0 : cap ≤ Qmax
  --> f1 : ∀ j < NJ, jl j < NT ∧ jr j < NT ∧ dim (jl j) = dim (jr j) ∧ ∀ a < dim (jr j), charge (jl j) a + charge (jr j) 0 = charge (jr j) a + charge (jl j) 0
  --> f2 : ∀ Q < Qmax, mcount 0 (cls (Q + 1)) ≤ 1 ∨ mcount top (cls (Q + 1)) ≤ 2 ∧ Numerics.endcut Q < NT ∧ Numerics.endstate Q < dim (Numerics.endcut Q) ∧ charge (Numerics.endcut Q) (Numerics.endstate Q) = Q ∧ Numerics.cform (Numerics.endcut Q) (Numerics.endstate Q) lower (beta top) < 0
  rw [nK] at f3
  have a : ∀ᶠ L in atTop, ∀ Q ∈ range Qmax, mcount 0 (cls (Q + 1)) ≤ 1 ∨ mcount top (cls (Q + 1)) ≤ 2 ∧ Between (L + 1) Q lower (beta top) := by
    refine (eventually_all_finset _).2 fun Q hQ => ?_
    --> Q : ℕ;  hQ : Q ∈ range Qmax
    --> ⊢ ∀ᶠ (x : ℕ) in atTop, mcount 0 (cls (Q + 1)) ≤ 1 ∨ mcount top (cls (Q + 1)) ≤ 2 ∧ Between (x + 1) Q lower (beta top)
    rcases f2 Q (mem_range.1 hQ) with c | ⟨c, ht, ha, q, neg⟩
    --> c : mcount 0 (cls (Q + 1)) ≤ 1
    · exact .of_forall fun _ => .inl c
    --> c : mcount top (cls (Q + 1)) ≤ 2;  ht : Numerics.endcut Q < NT
    --> ha : Numerics.endstate Q < dim (Numerics.endcut Q)
    --> q : charge (Numerics.endcut Q) (Numerics.endstate Q) = Q
    --> neg : Numerics.cform (Numerics.endcut Q) (Numerics.endstate Q) lower (beta top) < 0
    · filter_upwards [closed_between Y G ht ha neg] with L B
      --> L : ℕ;  B : Between (L + 1) (charge (Numerics.endcut Q) (Numerics.endstate Q)) lower (beta top)
      --> ⊢ mcount 0 (cls (Q + 1)) ≤ 1 ∨ mcount top (cls (Q + 1)) ≤ 2 ∧ Between (L + 1) Q lower (beta top)
      rw [q] at B; /-> B : Between (L + 1) Q lower (beta top) -/ exact .inr ⟨c, B⟩
  have b : ∀ᶠ L in atTop, ∀ r ∈ range K, ∀ i, 2 * i ≤ L + 1 → mcount 0 (cls (Qmax + r + 1)) ≤ 1 ∨
      mcount top (cls (Qmax + r + 1)) ≤ 2 ∧ Between (L + 1) (Qmax + r + K * i) lower (beta top) := by
    refine (eventually_all_finset _).2 fun r hr => ?_
    --> r : ℕ;  hr : r ∈ range K
    --> ⊢ ∀ᶠ (x : ℕ) in atTop, ∀ (i : ℕ), 2 * i ≤ x + 1 → mcount 0 (cls (Qmax + r + 1)) ≤ 1 ∨ mcount top (cls (Qmax + r + 1)) ≤ 2 ∧ Between (x + 1) (Qmax + r + K * i) lower (beta top)
    rcases f3 r (mem_range.1 hr) with c | ⟨c, hj, pos, q, neg, short⟩
    --> c : mcount 0 (cls (Qmax + r + 1)) ≤ 1
    · exact .of_forall fun _ _ _ => .inl c
    --> c : mcount top (cls (Qmax + r + 1)) ≤ 2;  hj : Numerics.join r < NJ;  pos : 0 < shortest r
    --> q : K * (shortest r + depth (jr (Numerics.join r)) + 1) + charge (jl (Numerics.join r)) 0 = Qmax + r + charge (jr (Numerics.join r)) 0
    --> neg : Numerics.jform (Numerics.join r) lower (beta top) < 0
    --> short : ∀ n < tlen (chain (jr (Numerics.join r))), n < shortest r ∨ Numerics.tailok (chain (jr (Numerics.join r))) n (mix r n) = 1 ∧ Numerics.jform (Numerics.join r) lower (beta top) + mix r n * Numerics.jform (Numerics.join r) lower lower < 0
    generalize Numerics.join r = j at *
    --> j : ℕ;  hj : j < NJ
    --> q : K * (shortest r + depth (jr j) + 1) + charge (jl j) 0 = Qmax + r + charge (jr j) 0
    --> neg : Numerics.jform j lower (beta top) < 0
    --> short : ∀ n < tlen (chain (jr j)), n < shortest r ∨ Numerics.tailok (chain (jr j)) n (mix r n) = 1 ∧ Numerics.jform j lower (beta top) + mix r n * Numerics.jform j lower lower < 0
    filter_upwards [eventually_ge_atTop (2 * (tlen (chain (jl j)) + depth (jl j) + charge (jl j) 0 + shortest r + depth (jr j) + 2))] with L hL i hi
    --> L : ℕ
    --> hL : 2 * (tlen (chain (jl j)) + depth (jl j) + charge (jl j) 0 + shortest r + depth (jr j) + 2) ≤ L
    --> i : ℕ;  hi : 2 * i ≤ L + 1
    --> ⊢ mcount 0 (cls (Qmax + r + 1)) ≤ 1 ∨ mcount top (cls (Qmax + r + 1)) ≤ 2 ∧ Between (L + 1) (Qmax + r + K * i) lower (beta top)
    refine .inr ⟨c, join_between Y G (f1 j hj) (n := shortest r + i) (by omega) (by simp only [mul_add] at *; omega) neg fun e => ?_⟩
    --> e : shortest r + i < tlen (chain (jr j))
    --> ⊢ 0 < shortest r + i ∧ ∃ θ, TailOK lower lower (beta top) θ (Numerics.full (chain (jr j)) 0) (Numerics.tsum (chain (jr j)) (shortest r + i) (shortest r + i)) (Numerics.full (chain (jr j)) 1) ∧ Numerics.jform j lower (beta top) + θ * Numerics.jform j lower lower < 0
    obtain ⟨x, y⟩ := (short _ e).resolve_left (by omega)
    --> x : Numerics.tailok (chain (jr j)) (shortest r + i) (mix r (shortest r + i)) = 1
    --> y : Numerics.jform j lower (beta top) + mix r (shortest r + i) * Numerics.jform j lower lower < 0
    simp only [Numerics.tailok, ite_one] at x
    exact ⟨by omega, _, x, y⟩
  filter_upwards [a, b] with L a b Q hQ
  --> L : ℕ
  --> a : ∀ Q ∈ range Qmax, mcount 0 (cls (Q + 1)) ≤ 1 ∨ mcount top (cls (Q + 1)) ≤ 2 ∧ Between (L + 1) Q lower (beta top)
  --> b : ∀ r ∈ range K, ∀ (i : ℕ), 2 * i ≤ L + 1 → mcount 0 (cls (Qmax + r + 1)) ≤ 1 ∨ mcount top (cls (Qmax + r + 1)) ≤ 2 ∧ Between (L + 1) (Qmax + r + K * i) lower (beta top)
  --> Q : ℕ;  hQ : 2 * Q ≤ K * (L + 1)
  by_cases c : Q < Qmax
  --> c : Q < Qmax
  · exact a Q (mem_range.2 c)
  --> c : ¬Q < Qmax
  obtain ⟨r, i, hr, rfl⟩ : ∃ r i, r < K ∧ Q = Qmax + r + K * i :=
    ⟨(Q - Qmax) % K, (Q - Qmax) / K, Nat.mod_lt _ K_pos, by have := Nat.mod_add_div (Q - Qmax) K; /-> this : (Q - Qmax) % K + K * ((Q - Qmax) / K) = Q - Qmax  ⊢ Q = Qmax + (Q - Qmax) % K + K * ((Q - Qmax) / K) -/ omega⟩
  --> ⊢ mcount 0 (cls (Qmax + r + K * i + 1)) ≤ 1 ∨ mcount top (cls (Qmax + r + K * i + 1)) ≤ 2 ∧ Between (L + 1) (Qmax + r + K * i) lower (beta top)
  rw [add_right_comm _ (K * i), cls_period (by omega)]
  --> ⊢ mcount 0 (cls (Qmax + r + 1)) ≤ 1 ∨ mcount top (cls (Qmax + r + 1)) ≤ 2 ∧ …
  exact b r (mem_range.2 hr) i (Nat.le_of_mul_le_mul_left (by linarith [Nat.zero_le (Qmax + r)]) K_pos)

theorem conclusion (F : Facts) (good : Mono → Good Numerics.mem (3 * NT)) : Claim lower ∧ ¬Claim upper := by
  have Y := layout F
  --> Y : Layout
  have G := good Y.mono
  --> G : Good Numerics.mem (3 * NT)
  have S := sectors F G
  --> S : ∀ᶠ (L : ℕ) in atTop, ∀ (Q : ℕ), 2 * Q ≤ K * (L + 1) → mcount 0 (cls (Q + 1)) ≤ 1 ∨ mcount top (cls (Q + 1)) ≤ 2 ∧ Between (L + 1) Q lower (beta top)
  have C := @counts F
  --> C : ∀ {c : ℕ}, c < top + 1 → ∀ {n : ℕ}, levels ≤ n → ∀ (Q : ℕ), Count (n + 1) Q (beta c) (mcount c (cls (Q + 1)))
  obtain ⟨-, -, -, -, -, -, -, -, -, -, -, ⟨l0, l1, l2, u0, -⟩, f1, -, -, f2, -⟩ := F
  --> l0 : 0 < lower;  l1 : lower ≤ beta 0;  l2 : lower ≤ beta top;  u0 : 0 < upper
  --> f1 : ∀ j < NJ, jl j < NT ∧ jr j < NT ∧ dim (jl j) = dim (jr j) ∧ ∀ a < dim (jr j), charge (jl j) a + charge (jr j) 0 = charge (jr j) a + charge (jl j) 0
  constructor
  --> ⊢ Claim lower
  · obtain ⟨N, hN⟩ := eventually_atTop.1 S
    --> N : ℕ
    --> hN : ∀ (b : ℕ), N ≤ b → ∀ (Q : ℕ), 2 * Q ≤ K * (b + 1) → mcount 0 (cls (Q + 1)) ≤ 1 ∨ mcount top (cls (Q + 1)) ≤ 2 ∧ Between (b + 1) Q lower (beta top)
    filter_upwards [eventually_ge_atTop (N + levels + 1)] with L hL E ψ h0 e
    --> L : ℕ;  hL : N + levels + 1 ≤ L;  E : ℝ;  ψ : (Fin L → Fin (twoS + 1)) → ℂ;  h0 : ψ ≠ 0
    --> e : hamiltonian L *ᵥ ψ = E • ψ  ⊢ E = 0 ∨ lower ≤ E
    obtain ⟨L, rfl⟩ : ∃ n, L = n + 1 := ⟨L - 1, by omega⟩
    obtain ⟨Q, hQ, eig⟩ : ∃ Q, 2 * Q ≤ K * (L + 1) ∧ Eig (L + 1) Q E := by
      obtain ⟨Q, a⟩ := eig_from h0 e
      --> Q : ℕ;  a : Eig (L + 1) Q E
      obtain ⟨Q', s, b⟩ := a.mirror
      --> Q' : ℕ;  s : Q + Q' = K * (L + 1);  b : Eig (L + 1) Q' E
      rcases le_total Q Q' with c | c
      --> c : Q ≤ Q'
      exacts [⟨Q, by omega, a⟩, ⟨Q', by omega, b⟩]
    by_contra! bad
    --> bad : E ≠ 0 ∧ E < lower  ⊢ False
    rcases hN L (by omega) Q hQ with c | ⟨c, E', eig', b⟩
    --> c : mcount 0 (cls (Q + 1)) ≤ 1
    · have := (C (c := 0) (by omega) (n := L) (by omega) Q).card_le {E, 0} (by
        --> ⊢ ∀ E_1 ∈ {E, 0}, Eig (L + 1) Q E_1 ∧ E_1 < beta 0
        simp only [mem_insert, mem_singleton, forall_eq_or_imp, forall_eq]
        --> ⊢ (Eig (L + 1) Q E ∧ E < beta 0) ∧ Eig (L + 1) Q 0 ∧ 0 < beta 0
        exact ⟨⟨eig, by linarith [bad.2]⟩, eig.zero, by linarith⟩)
      --> this : #{E, 0} ≤ mcount 0 (cls (Q + 1))
      rw [card_pair bad.1] at this; /-> this : 2 ≤ mcount 0 (cls (Q + 1)) -/ omega
    --> c : mcount top (cls (Q + 1)) ≤ 2;  E' : ℝ;  eig' : Eig (L + 1) Q E'
    --> b : (E' - lower) * (E' - beta top) < 0
    · have x : lower < E' := by by_contra! x; /-> x : E' ≤ lower  ⊢ False -/ nlinarith
      have y : E' < beta top := by by_contra! x; /-> x : beta top ≤ E'  ⊢ False -/ nlinarith
      have := (C (c := top) (by omega) (n := L) (by omega) Q).card_le {E', E, 0} (by
        --> ⊢ ∀ E_1 ∈ {E', E, 0}, Eig (L + 1) Q E_1 ∧ E_1 < beta top
        simp only [mem_insert, mem_singleton, forall_eq_or_imp, forall_eq]
        --> ⊢ (Eig (L + 1) Q E' ∧ E' < beta top) ∧ (Eig (L + 1) Q E ∧ E < beta top) ∧ Eig (L + 1) Q 0 ∧ 0 < beta top
        exact ⟨⟨eig', y⟩, ⟨eig, by linarith [bad.2]⟩, eig.zero, by linarith⟩)
      --> this : #{E', E, 0} ≤ mcount top (cls (Q + 1))
      rw [card_eq_three.2 ⟨E', E, 0, (bad.2.trans x).ne', (l0.trans x).ne', bad.1, rfl⟩] at this; /-> this : 3 ≤ mcount top (cls (Q + 1)) -/ omega
  --> ⊢ ¬Claim upper
  · have mid : ∀ {L Q}, Between L Q 0 upper → ∃ Q E, Eig L Q E ∧ E ≠ 0 ∧ E < upper :=
      fun ⟨E, eig, b⟩ => ⟨_, E, eig, by rintro rfl; simp at b, by by_contra! c; /-> L✝ Q✝ : ℕ;  x✝ : Between L✝ Q✝ 0 upper;  E : ℝ;  eig : Eig L✝ Q✝ E;  b : (E - 0) * (E - upper) < 0;  c : upper ≤ E  ⊢ False -/ nlinarith⟩
    have B : ∀ᶠ L in atTop, ∃ Q E, Eig (L + 1) Q E ∧ E ≠ 0 ∧ E < upper := by
      split_ifs at f2
      --> h✝ : Numerics.fpar 2 = 0
      --> f2 : Numerics.fpar 1 < NJ ∧ (Numerics.jform (Numerics.fpar 1) 0 upper < 0 ∨ charge (jl (Numerics.fpar 1)) 0 = charge (jr (Numerics.fpar 1)) 0 ∧ Numerics.moment (Numerics.fpar 1) 1 < upper * (Numerics.moment (Numerics.fpar 1) 0 - Numerics.overlap (Numerics.fpar 1) ^ 2))
      · generalize Numerics.fpar 1 = j at f2
        --> j : ℕ
        --> f2 : j < NJ ∧ (Numerics.jform j 0 upper < 0 ∨ charge (jl j) 0 = charge (jr j) 0 ∧ Numerics.moment j 1 < upper * (Numerics.moment j 0 - Numerics.overlap j ^ 2))
        obtain ⟨hj, neg | ⟨same, lt⟩⟩ := f2
        --> hj : j < NJ;  neg : Numerics.jform j 0 upper < 0
        · obtain ⟨n, hn⟩ : ∃ n, n = tlen (chain (jr j)) + charge (jr j) 0 := ⟨_, rfl⟩
          filter_upwards [eventually_ge_atTop (tlen (chain (jl j)) + depth (jl j) + charge (jl j) 0 + (n + depth (jr j) + 1))] with L hL
          --> L : ℕ;  hL : tlen (chain (jl j)) + depth (jl j) + charge (jl j) 0 + (n + depth (jr j) + 1) ≤ L
          have := Nat.le_mul_of_pos_left (n + depth (jr j) + 1) K_pos
          --> this : n + depth (jr j) + 1 ≤ K * (n + depth (jr j) + 1)
          exact mid (Q := K * (n + depth (jr j) + 1) + charge (jl j) 0 - charge (jr j) 0)
            (join_between Y G (f1 j hj) hL (by omega) neg fun _ => by omega)
        --> hj : j < NJ;  same : charge (jl j) 0 = charge (jr j) 0
        --> lt : Numerics.moment j 1 < upper * (Numerics.moment j 0 - Numerics.overlap j ^ 2)
        · obtain ⟨Q, T⟩ := join_upper Y G (f1 j hj) same u0 lt
          --> Q : ℕ;  T : ∀ᶠ (L : ℕ) in atTop, Second (L + 1) Q upper
          filter_upwards [T, S, eventually_ge_atTop (levels + 2 * Q)] with L T S hL
          --> L : ℕ;  T : Second (L + 1) Q upper
          --> S : ∀ (Q : ℕ), 2 * Q ≤ K * (L + 1) → mcount 0 (cls (Q + 1)) ≤ 1 ∨ mcount top (cls (Q + 1)) ≤ 2 ∧ Between (L + 1) Q lower (beta top)
          --> hL : levels + 2 * Q ≤ L
          have := Nat.le_mul_of_pos_left (L + 1) K_pos
          --> this : L + 1 ≤ K * (L + 1)
          rcases S Q (by omega) with c | c
          --> c : mcount 0 (cls (Q + 1)) ≤ 1
          · exact ⟨Q, T.between (C (c := 0) (by omega) (by omega) Q) l0 l1 (.inl c)⟩
          --> c : mcount top (cls (Q + 1)) ≤ 2 ∧ Between (L + 1) Q lower (beta top)
          · exact ⟨Q, T.between (C (c := top) (by omega) (by omega) Q) l0 l2 (.inr c)⟩
      --> h✝ : ¬Numerics.fpar 2 = 0
      --> f2 : Numerics.fpar 1 < NT ∧ Numerics.fpar 2 < dim (Numerics.fpar 1) ∧ Numerics.cform (Numerics.fpar 1) (Numerics.fpar 2) 0 upper < 0
      · exact (closed_between Y G f2.1 f2.2.1 f2.2.2).mono fun _ => mid
    intro claim
    --> claim : Claim upper  ⊢ False
    obtain ⟨L, ⟨Q, E, eig, ne, lt⟩, c⟩ := (B.and ((tendsto_add_atTop_nat 1).eventually claim)).exists
    --> L : ℕ
    --> c : ∀ (E : ℝ) (ψ : (Fin (L + 1) → Fin (twoS + 1)) → ℂ), ψ ≠ 0 → hamiltonian (L + 1) *ᵥ ψ = E • ψ → E = 0 ∨ upper ≤ E
    --> Q : ℕ;  E : ℝ;  eig : Eig (L + 1) Q E;  ne : E ≠ 0;  lt : E < upper
    obtain ⟨ψ, h0, e⟩ := eig_to eig
    --> ψ : (Fin (L + 1) → Fin (twoS + 1)) → ℂ;  h0 : ψ ≠ 0;  e : hamiltonian (L + 1) *ᵥ ψ = E • ψ
    exact ((c E ψ h0 e).resolve_left ne).not_gt lt

end
end XXZ

/-! ## The tables of this run -/
namespace XXZ

lemma good1 (mono : Mono) : Good Numerics.mem1 117 :=
  (good0 mono).many mono (T := Numerics.T1) (o := Numerics.o1) rfl (by norm_num) (fun _ => rfl) (fun _ => by rw [Numerics.T1]; rfl)
lemma good2 (mono : Mono) : Good Numerics.mem2 118 :=
  (good1 mono).one mono (T := Numerics.T2) (T' := Numerics.T1) (Z' := Numerics.mem0) (o := Numerics.o2) (o' := Numerics.o1)
    (P' := 0) rfl rfl (by norm_num) (fun _ => rfl) (fun _ => rfl) body0 (fun _ => rfl) (fun _ => rfl)

-- Left out here: 91 repetitive declarations (good3, good4, good5, …, good93).

lemma mem_eq : Numerics.mem = Numerics.mem93 := funext fun i => by rw [Numerics.mem]

end XXZ

theorem main : Facts → Claim (1.13505815799718024051978369012320802780828695763099016880541230110045187) ∧ ¬Claim (1.13505815799718024051978369012320802780828695763099016880541230110422769) :=
  fun F => XXZ.conclusion F fun mono => by
    --> ⊢ XXZ.Good Numerics.mem (3 * Numerics.NT)
    rw [XXZ.mem_eq, show 3 * Numerics.NT = 456 from rfl]
    --> ⊢ XXZ.Good Numerics.mem93 456
    exact XXZ.good93 mono
```
